# BeBH₃⁺: inverse square: bounds proved in Lean

## Problem

I want rigorous lower and upper bounds on the electrons' inverse square distance from a nucleus in the ground state of the cluster BeBH₃⁺. That is the mean of Σ 1/rᵢ², where rᵢ is electron i's distance from the hydrogen nucleus at (-0.541, 0.087, 1.955), in bohr⁻². The Hamiltonian is the nonrelativistic Coulomb one, with fixed point nuclei, whose positions the Lean file below gives in bohr. If the lowest level is degenerate, I want the least value over its real wave functions.

## Result

The exact value is between 0 and 48.52302.

## The claim in Lean 4

```lean
import Mathlib

open MeasureTheory

abbrev Space := EuclideanSpace ℝ (Fin 3)

/-- `N` quantum particles: their masses, their potential energy, and a condition on their wave function. -/
structure Particles (N : ℕ) where
  mass : Fin N → ℝ
  potential : (Fin N → Space) → ℝ
  Allowed : ((Fin N → Space) → ℝ) → Prop

def Particles.IsState {N : ℕ} (S : Particles N) (ψ : (Fin N → Space) → ℝ) : Prop :=
  ContDiff ℝ (⊤ : ℕ∞) ψ ∧ HasCompactSupport ψ ∧ S.Allowed ψ ∧ ∫ x, ψ x ^ 2 = 1

noncomputable def kinetic {N : ℕ} (mass : Fin N → ℝ) (ψ : (Fin N → Space) → ℝ)
    (x : Fin N → Space) : ℝ :=
  ∑ i, ∑ k, fderiv ℝ ψ x (Pi.single i (EuclideanSpace.single k 1)) ^ 2 / (2 * mass i)

noncomputable def Particles.energy {N : ℕ} (S : Particles N) (ψ : (Fin N → Space) → ℝ) : ℝ :=
  ∫ x, (kinetic S.mass ψ x + S.potential x * ψ x ^ 2)

noncomputable def Particles.groundEnergy {N : ℕ} (S : Particles N) : ℝ :=
  sInf (S.energy '' {ψ | S.IsState ψ})

/-- The Pauli principle for electrons, of which the first `up` have spin up and the rest spin down. -/
def Pauli {N : ℕ} (up : ℕ) (ψ : (Fin N → Space) → ℝ) : Prop :=
  ∀ i j : Fin N, i ≠ j → (i.val < up ↔ j.val < up) → ∀ x, ψ (x ∘ Equiv.swap i j) = -ψ x

/-- The Coulomb energy of electrons at `x`, among nuclei given as (charge, position). -/
noncomputable def coulomb {N : ℕ} (nuclei : List (ℝ × Space)) (x : Fin N → Space) : ℝ :=
  ∑ i, ((∑ j ∈ Finset.Iio i, 1 / ‖x i - x j‖) - (nuclei.map fun n => n.1 / ‖x i - n.2‖).sum)

/-- The Coulomb repulsion of the nuclei, with each pair counted once. -/
noncomputable def nuclearRepulsion : List (ℝ × Space) → ℝ
  | [] => 0
  | n :: rest => (rest.map fun m => n.1 * m.1 / ‖n.2 - m.2‖).sum + nuclearRepulsion rest

/-- `N` electrons, `up` of them with spin up, among fixed nuclei. -/
noncomputable def molecule (N up : ℕ) (nuclei : List (ℝ × Space)) : Particles N where
  mass _ := 1
  potential x := coulomb nuclei x + nuclearRepulsion nuclei
  Allowed := Pauli up

/-- The same particles, with a further condition on their wave function. -/
def Particles.restrict {N : ℕ} (S : Particles N) (P : ((Fin N → Space) → ℝ) → Prop) : Particles N :=
  { S with Allowed := fun ψ => S.Allowed ψ ∧ P ψ }

/-- The same particles, with `V` added to their potential energy. -/
def Particles.perturb {N : ℕ} (S : Particles N) (V : (Fin N → Space) → ℝ) : Particles N :=
  { S with potential := fun x => S.potential x + V x }

/-- The energy levels, by the min-max principle. They are counted from 0, with multiplicity. -/
noncomputable def Particles.level {N : ℕ} (S : Particles N) (k : ℕ) : ℝ :=
  sInf {E | ∃ ψ : Fin (k + 1) → (Fin N → Space) → ℝ, ∀ c : Fin (k + 1) → ℝ, ∑ a, c a ^ 2 = 1 →
    S.IsState (∑ a, c a • ψ a) ∧ S.energy (∑ a, c a • ψ a) ≤ E}

noncomputable def mean {N : ℕ} (f ψ : (Fin N → Space) → ℝ) : ℝ :=
  ∫ x, f x * ψ x ^ 2

/-- The value of `A` in the ground state, or its least value if there are several: the lower limit of
`A ψ` as the energy of `ψ` tends to the lowest. -/
noncomputable def Particles.groundValue {N : ℕ} (S : Particles N) (A : ((Fin N → Space) → ℝ) → ℝ) : ℝ :=
  sSup {a | ∃ ε > 0, ∀ ψ, S.IsState ψ → S.energy ψ ≤ S.groundEnergy + ε → a ≤ A ψ}

noncomputable def nuclei : List (ℝ × Space) :=
  [(5, !₂[-0.135, -1.175, 0]), (4, !₂[0.226, 2.221, 0]), (1, !₂[-0.541, 0.087, -1.955]),
   (1, !₂[-0.541, 0.087, 1.955]), (1, !₂[0.852, -3.178, 0])]

noncomputable def quantity : ℝ :=
  (molecule 11 6 nuclei).groundValue (mean fun x => ∑ i, 1 / ‖x i - !₂[-0.541, 0.087, 1.955]‖ ^ 2)

def Claim (bound : ℝ) : Prop :=
  bound ≤ quantity
```

## Numerical facts

These assertions were checked in ball arithmetic. The proof assumes them, as the proposition `Facts` about exact real numbers, with their definitions in the namespace `Numerics`. A body of `...` stands for an array in the certificate.

```python
def ca(i: Nat) -> Real: ...
def cb(i: Nat) -> Real: ...
def la(i: Nat) -> Real: ...
def lb(i: Nat) -> Real: ...
def hh(i: Nat) -> Real: ...
def ff(i: Nat) -> Real: ...
def gg(i: Nat) -> Real: ...
def ee(i: Nat) -> Real: ...
def rr(i: Nat) -> Real:
    return 0.000235*real(i)
def tt(s: Real) -> Real:
    return (5.5225-s)/11.1
def up(c: Real, l: Real, a: Real, b: Real) -> Real:
    return max(c*exp(l*a),c*exp(l*b))
def dn(c: Real, l: Real, a: Real, b: Real) -> Real:
    return min(c*exp(l*a),c*exp(l*b))
def upa(a: Real, b: Real) -> Real:
    return sum(up(ca(i),la(i),a**2,b**2) for i in range(8))
def upda(a: Real, b: Real) -> Real:
    return sum(up(ca(i)*la(i),la(i),a**2,b**2) for i in range(8))
def upb(a: Real, b: Real) -> Real:
    return sum(up(cb(i),lb(i),a**2,b**2) for i in range(8))
def updb(a: Real, b: Real) -> Real:
    return sum(up(cb(i)*lb(i),lb(i),a**2,b**2) for i in range(8))
def dna(a: Real, b: Real) -> Real:
    return sum(dn(ca(i),la(i),a**2,b**2) for i in range(8))
def dnda(a: Real, b: Real) -> Real:
    return sum(dn(ca(i)*la(i),la(i),a**2,b**2) for i in range(8))
def dnb(a: Real, b: Real) -> Real:
    return sum(dn(cb(i),lb(i),a**2,b**2) for i in range(8))
def dndb(a: Real, b: Real) -> Real:
    return sum(dn(cb(i)*lb(i),lb(i),a**2,b**2) for i in range(8))
@table(10001)
def wl(i: Nat) -> Real:
    return (exp(dna(rr(i),rr(i+1)))*exp(-(1/tt(rr(i+1)**2))))**2 if i<9999 else 0
def wu(i: Nat) -> Real:
    return (exp(upa(rr(i),rr(i+1)))*exp(-(1/tt(rr(i)**2))))**2
def du(a: Real, b: Real) -> Real:
    return exp(upa(a,b))*(exp(-(1/tt(a**2)))/tt(a**2)**2)*(abs(dnda(a,b)*tt(b**2)**2-1/11.1)+(upda(a,b)-dnda(a,b))*tt(a**2)**2+abs(dnda(a,b))*(tt(a**2)**2-tt(b**2)**2))
def v0(d: Real, b: Real) -> Real:
    return (sqrt(d)+0.000235)/(d-b**2)
def v1(d: Real, b: Real) -> Real:
    return b/sqrt(d)/(d-b**2)
def pu(a: Real, b: Real) -> Real:
    return -dnb(a,b)+max(-dndb(a,b)*a**2,-dndb(a,b)*b**2)+b**2*upb(a,b)**2/2
def sg(i: Nat) -> Real:
    return 1-wl(i)/8+wu(i)*rr(i+1)
def sing(i: Nat) -> Real:
    return sg(i)/rr(i+1)**2 if i==0 else max(sg(i)/rr(i+1)**2,sg(i)/rr(i)**2)
def vs(b: Real) -> Real:
    return 5*v0(5.579505,b)+4*v0(8.96427,b)+v0(15.2881,b)+v0(16.422699,b)
def vm(b: Real, k: Nat) -> Real:
    return 5*v1(5.579505,b)*(0.406 if k==0 else -1.262 if k==1 else -1.955)+4*v1(8.96427,b)*(0.767 if k==0 else 2.134 if k==1 else -1.955)+v1(15.2881,b)*(-3.91 if k==2 else 0)+v1(16.422699,b)*(1.393 if k==0 else -3.265 if k==1 else -1.955)
@table(10001)
def oo(i: Nat) -> Real:
    return sing(i)+2.00001*rr(i+1)**2*du(rr(i),rr(i+1))**2+max(pu(rr(i),rr(i+1))*wl(i),pu(rr(i),rr(i+1))*wu(i))+wu(i)*vs(rr(i+1))+sqrt(0.00000001+sum((wu(i)*vm(rr(i+1),k)-2*hh(i)*ee(k))**2 for k in range(3))) if i<10000 else 0.1811
@table(10001)
def ot(i: Nat) -> Real:
    return oo(i)+ff(i)**2+gg(i)**2+hh(i)**2
def tg(i: Nat, j: Nat) -> Real:
    return min(1/(abs(rr(i)-rr(j))+0.001),max(1/rr(i+j+2),exp(log(max(0.000001,hh(i)*hh(j)/((wl(i)+wl(j))/2*rr(i+1)*rr(j+1)+0.000000001)))/3)))
def pr(i: Nat, j: Nat, t: Real) -> Real:
    return abs(hh(i)*hh(j)-(wl(i)+wl(j))/2*t**3*rr(i+1)*rr(j+1))-(wl(i)+wl(j))/2*(1.5*t-t**3/2*((abs(rr(i)-rr(j))+0.000235)**2+2*rr(i+1)*rr(j+1)))
def pp(i: Nat, j: Nat) -> Real:
    return (ot(i)+ot(j))/20+ff(i)*ff(j)+gg(i)*gg(j)+pr(i,j,abs(tg(i,j)) if i<10000 and j<10000 else 0)
assert all(0<=cb(i) for i in range(8))
assert sg(0)<=0
assert hh(10000)==0
def cc(i: Nat) -> Real:
    return (48.523-sum(ee(k)**2 for k in range(3)))/110
assert all(pp(i,j)<=cc(0) for i in range(10001) for j in range(10001))
```

The certificate's arrays, by value or by size: ca: 8; cb: 8; la = [-30.0, -8.0, -2.5, -0.8, -0.0, 0.3, 0.7, 1.2]; lb = [-1500.0, -250.0, -50.0, -12.0, -3.0, -0.7, -0.0, 0.8]; hh: 10001; ff: 10001; gg: 10001; ee = [0.1369914779320087, -0.10057496493399841, -0.5346283981368896].

## Proof

Comments that start with `-->` or `/->` are Lean's own output: what is new in the first goal and its hypotheses before the next tactic, apart from very long entries. In them, … is a subterm that hasn't changed since that goal or hypothesis was last shown.

```lean
noncomputable section
open Filter Topology
abbrev X := Fin 11 → Space
instance : (volume:Measure X).IsAddHaarMeasure := Measure.pi.isAddHaarMeasure _
abbrev Sm (f:X→ℝ) := ContDiff ℝ (⊤:ℕ∞) f
def T (f:X→ℝ) := Sm f ∧ HasCompactSupport f
def ev (i:Fin 11) (k:Fin 3) : X := Pi.single i (EuclideanSpace.single k 1)
def D (f:X→ℝ) (v x:X) := fderiv ℝ f x v
def K (i:Fin 11) (f:X→ℝ) (x:X) := ∑ k, D f (ev i k) x^2
variable {f g:X→ℝ}
lemma df (h:Sm f) : Differentiable ℝ f := h.differentiable (by simp)
lemma T.mul (h:T f) (hg:Sm g) : T (fun x=>g x*f x) := ⟨hg.mul h.1,h.2.mul_left⟩
lemma dc (h:Sm f) (v) : Continuous (D f v) := (h.continuous_fderiv (by simp)).clm_apply continuous_const
lemma dm (hg:Sm g) (h:Sm f) (v x) : D (fun x=>g x*f x) v x=g x*D f v x+f x*D g v x := by
  simp [D,fderiv_fun_mul (df hg x) (df h x)]
lemma T.i1 (h:T f) (hg:Continuous g) : Integrable (fun x=>g x*f x) :=
  (hg.mul h.1.continuous).integrable_of_hasCompactSupport h.2.mul_left
lemma T.i2 (h:T f) (hg:Continuous g) : Integrable (fun x=>g x*f x^2) := by
  simpa [sq,mul_assoc] using h.i1 (hg.mul h.1.continuous)
lemma T.i0 (h:T f) : Integrable (fun x=>f x^2) := by simpa [sq] using h.i1 h.1.continuous
lemma T.id (h:T f) (v) : Integrable (fun x=>D f v x^2) := by
  simp only [sq]
  --> ⊢ Integrable (fun x => D f v x * D f v x) volume
  exact ((dc h.1 v).mul (dc h.1 v)).integrable_of_hasCompactSupport (h.2.fderiv_apply ℝ v).mul_left
lemma T.ik (h:T f) (i) : Integrable (K i f) := integrable_finset_sum _ fun _ _=>h.id _
def HI (f:X→ℝ) (a:ℝ) := Integrable f ∧ ∫ x,f x=a
lemma hi (h:Integrable f) : HI f (∫ x,f x) := ⟨h,rfl⟩
lemma HI.add {a b} (h:HI f a) (k:HI g b) : HI (fun x=>f x+g x) (a+b) := ⟨h.1.add k.1,by rw [integral_add h.1 k.1,h.2,k.2]⟩
lemma HI.sub {a b} (h:HI f a) (k:HI g b) : HI (fun x=>f x-g x) (a-b) := ⟨h.1.sub k.1,by rw [integral_sub h.1 k.1,h.2,k.2]⟩
lemma HI.mul {a} (h:HI f a) (c:ℝ) : HI (fun x=>c*f x) (c*a) := ⟨h.1.const_mul c,by rw [integral_const_mul,h.2]⟩
lemma his {ι} (s:Finset ι) {f:ι→ X→ℝ} {a:ι→ℝ} (h:∀ i,HI (f i) (a i)) : HI (fun x=>∑ i∈s,f i x) (∑ i∈s,a i) := …  -- left out, as it's much like another proof
lemma HI.ae {a b} (h:HI f a) (k:HI g b) (l:∀ᵐ x,f x≤ g x) : a≤ b := h.2 ▸ k.2 ▸ integral_mono_ae h.1 k.1 l
lemma HI.le {a b} (h:HI f a) (k:HI g b) (l:∀ x,f x≤ g x) : a≤ b := h.ae k (.of_forall l)
lemma dl (h:Sm f) {v x:X} {a} (k:HasDerivAt (fun t:ℝ=>f (x+t•v)) a 0) : D f v x=a :=
  HasDerivAt.unique ((df h x).hasFDerivAt.hasLineDerivAt v) k
lemma ibp (h:T f) (hg:Sm g) (v) : ∫ x,(D g v x-g x^2)*f x^2 ≤ ∫ x,D f v x^2 := by
  have m:=h.mul hg
  --> m : T fun x => g x * f x
  have a:=h.i1 (dc m.1 v)
  --> a : Integrable (fun x => D (fun x => g x * f x) v x * f x) volume
  have b:Integrable (fun x=>g x*f x*D f v x):=by simpa only [mul_comm] using m.i1 (dc h.1 v)
  have e:∫ x,g x*f x*D f v x = -∫ x,D (fun x=>g x*f x) v x*f x :=
    integral_mul_fderiv_eq_neg_fderiv_mul_of_integrable a b (h.i1 m.1.continuous) (fun x _=>df m.1 x) (fun x _=>df h.1 x)
  have:=(hi (h.i2 (g:=fun x=>D g v x-g x^2) ((dc hg v).sub (hg.continuous.pow 2)))).le (((hi a).add (hi b)).add (hi (h.id v))) (fun x=>by
    --> x : X
    --> ⊢ (D g v x - g x ^ 2) * f x ^ 2 ≤ D (fun x => g x * f x) v x * f x + g x * f x * D f v x + D f v x ^ 2
    simp only [dm hg h.1];/-> ⊢ (D g v x - g x ^ 2) * f x ^ 2 ≤ (g x * D f v x + f x * D g v x) * f x + g x * f x * D f v x + D f v x ^ 2 -/ nlinarith [sq_nonneg (D f v x+g x*f x)])
  --> this : ∫ (x : X), (D g v x - g x ^ 2) * f x ^ 2 ≤ ((∫ (x : X), D (fun x => g x * f x) v x * f x) + ∫ (x : X), g x * f x * D f v x) + ∫ (x : X), D f v x ^ 2
  linarith
def Co (i:Fin 11) (z:X→ Space) := ContDiff ℝ (⊤:ℕ∞) z ∧ ∀ x k (t:ℝ),z (x+t•ev i k)=z x+t•EuclideanSpace.single k 1
lemma co (i a) : Co i (fun x=>x i-a) := ⟨by fun_prop,by intros;simp [ev];/-> x✝ : X;  k✝ : Fin 3;  t✝ : ℝ  ⊢ x✝ i + t✝ • EuclideanSpace.single k✝ 1 - a = x✝ i - a + t✝ • EuclideanSpace.single k✝ 1 -/ abel⟩
lemma ds (z:Space) (k) {y:ℝ→ℝ} {d} (h:HasDerivAt y d (‖z‖^2)) : HasDerivAt (fun t:ℝ=>y (‖z+t•EuclideanSpace.single k 1‖^2)) (d*(2*z k)) 0 := by
  have a:=(((hasDerivAt_id' (0:ℝ)).smul_const (EuclideanSpace.single k (1:ℝ))).const_add z).norm_sq
  --> a : HasDerivAt (fun x => ‖z + x • EuclideanSpace.single k 1‖ ^ 2) (2 * inner ℝ (z + 0 • EuclideanSpace.single k 1) (1 • EuclideanSpace.single k 1)) 0
  exact (h.comp_of_eq 0 a (by simp)).congr_deriv (by simp [EuclideanSpace.inner_single_right])
lemma ns (z:Space) : ‖z‖^2=z 0^2+z 1^2+z 2^2 := by simp [EuclideanSpace.norm_sq_eq,Fin.sum_univ_three]
lemma rad (h:T f) {i z} (c:Co i z) (y d:ℝ→ℝ) (s:Sm fun x=>y (‖z x‖^2)) (hd:∀ s,0≤ s→ HasDerivAt y (d s) s)
    {a} (hg:HI g a) (l:∀ x,g x≤(3*y (‖z x‖^2)+‖z x‖^2*(2*d (‖z x‖^2)-y (‖z x‖^2)^2))*f x^2) : a≤∫ x,K i f x := by
  have m (k):Sm fun x=>y (‖z x‖^2)*z x k := s.mul (contDiff_euclidean.1 c.1 k)
  have e (k x):D (fun x=>y (‖z x‖^2)*z x k) (ev i k) x=y (‖z x‖^2)+2*d (‖z x‖^2)*z x k^2 := by
    apply dl (m k)
    --> ⊢ HasDerivAt (fun t => y (‖z (x + t • ev i k)‖ ^ 2) * (z (x + t • ev i k)).ofLp k) (y (‖z x‖ ^ 2) + …) 0
    have q (t:ℝ):(z x+t•EuclideanSpace.single k 1:Space) k=z x k+t:=by simp
    simp only [c.2,q]
    --> ⊢ HasDerivAt (fun t => y (‖z x + t • EuclideanSpace.single k 1‖ ^ 2) * ((z x).ofLp k + t)) … 0
    exact ((ds (z x) k (hd _ (sq_nonneg _))).mul ((hasDerivAt_id' 0).const_add _)).congr_deriv (by simp;/-> ⊢ d (‖z x‖ ^ 2) * (2 * (z x).ofLp k) * (z x).ofLp k + y (‖z x‖ ^ 2) = y (‖z x‖ ^ 2) + … -/ ring)
  refine (hg.le (his .univ fun k=>hi (h.i2 ((dc (m k) (ev i k)).sub ((m k).continuous.pow 2)))) fun x=>(l x).trans ?_).trans ?_
  --> x : X
  --> ⊢ (3 * y (‖z x‖ ^ 2) + ‖z x‖ ^ 2 * (2 * d (‖z x‖ ^ 2) - y (‖z x‖ ^ 2) ^ 2)) * f x ^ 2 ≤ ∑ i_1, (D (fun x => y (‖z x‖ ^ 2) * (z x).ofLp i_1) (ev i i_1) - (fun x => y (‖z x‖ ^ 2) * (z x).ofLp i_1) ^ 2) x * f x ^ 2
  · simp only [Pi.sub_apply,Pi.pow_apply,e,Fin.sum_univ_three]
    --> ⊢ … ≤ (y (‖z x‖ ^ 2) + 2 * d (‖z x‖ ^ 2) * (z x).ofLp 0 ^ 2 - (y (‖z x‖ ^ 2) * (z x).ofLp 0) ^ 2) * f x ^ 2 + (y (‖z x‖ ^ 2) + 2 * d (‖z x‖ ^ 2) * (z x).ofLp 1 ^ 2 - (y (‖z x‖ ^ 2) * (z x).ofLp 1) ^ 2) * f x ^ 2 + (y (‖z x‖ ^ 2) + 2 * d (‖z x‖ ^ 2) * (z x).ofLp 2 ^ 2 - (y (‖z x‖ ^ 2) * (z x).ofLp 2) ^ 2) * f x ^ 2
    generalize y _=u;generalize d _=v;rw [ns];/-> u v : ℝ  ⊢ (3 * u + ((z x).ofLp 0 ^ 2 + (z x).ofLp 1 ^ 2 + (z x).ofLp 2 ^ 2) * (2 * v - u ^ 2)) * f x ^ 2 ≤ (u + 2 * v * (z x).ofLp 0 ^ 2 - (u * (z x).ofLp 0) ^ 2) * f x ^ 2 + (u + 2 * v * (z x).ofLp 1 ^ 2 - (u * (z x).ofLp 1) ^ 2) * f x ^ 2 + (u + 2 * v * (z x).ofLp 2 ^ 2 - (u * (z x).ofLp 2) ^ 2) * f x ^ 2 -/ linarith
  --> ⊢ ∑ i_1, ∫ (x : X), (D (fun x => y (‖z x‖ ^ 2) * (z x).ofLp i_1) (ev i i_1) - (fun x => y (‖z x‖ ^ 2) * (z x).ofLp i_1) ^ 2) x * f x ^ 2 ≤ ∫ (x : X), K i f x
  · unfold K;rw [integral_finset_sum _ fun k _=>h.id _]
    --> ⊢ … ≤ ∑ i_1, ∫ (a : X), D f (ev i i_1) a ^ 2
    exact Finset.sum_le_sum fun k _=>ibp h (m k) _
lemma fat {F:ℕ→ X→ℝ} {a} (i:∀ n,Integrable (F n)) (p:∀ n x,0≤ F n x) (l:∀ n,∫ x,F n x≤ a) (t:∀ x,Tendsto (F · x) atTop (𝓝 (f x))) : Integrable f ∧ ∫ x,f x≤ a := by
  have m:=aestronglyMeasurable_of_tendsto_ae _ (fun n=>(i n).1) (.of_forall t)
  --> m : AEStronglyMeasurable f volume
  have q:0≤ᵐ[volume] f:=.of_forall fun x=>ge_of_tendsto' (t x) (p · x)
  have b:∫⁻ x,ENNReal.ofReal (f x)≤ ENNReal.ofReal a := by
    have:=lintegral_liminf_le' (u:=atTop) fun n=>(i n).aemeasurable.ennreal_ofReal
    --> this : ∫⁻ (a : X), liminf (fun i => ENNReal.ofReal (F i a)) atTop ∂volume ≤ liminf (fun i => ∫⁻ (a : X), ENNReal.ofReal (F i a) ∂volume) atTop
    simp only [fun x=>(ENNReal.tendsto_ofReal (t x)).liminf_eq] at this
    --> this : ∫⁻ (a : X), ENNReal.ofReal (f a) ∂volume ≤ liminf (fun i => ∫⁻ (a : X), ENNReal.ofReal (F i a) ∂volume) atTop
    refine this.trans (liminf_le_of_frequently_le' (.of_forall fun n=>?_))
    --> n : ℕ  ⊢ ∫⁻ (a : X), ENNReal.ofReal (F n a) ∂volume ≤ ENNReal.ofReal a
    rw [←ofReal_integral_eq_lintegral_ofReal (i n) (.of_forall (p n))]
    --> ⊢ ENNReal.ofReal (∫ (x : X), F n x ∂volume) ≤ ENNReal.ofReal a
    exact ENNReal.ofReal_le_ofReal (l n)
  refine ⟨⟨m,(hasFiniteIntegral_iff_ofReal q).2 (b.trans_lt (by simp))⟩,?_⟩
  --> ⊢ ∫ (x : X), f x ≤ a
  rw [integral_eq_lintegral_of_nonneg_ae q m]
  --> ⊢ (∫⁻ (a : X), ENNReal.ofReal (f a)).toReal ≤ a
  exact ENNReal.toReal_le_of_le_ofReal ((integral_nonneg (p 0)).trans (l 0)) b
def PP (p d:ℝ→ℝ) (s:ℝ) := 2*p s+2*s*d s-s*p s^2
lemma hardy (h:T f) {i z} (c:Co i z) (p d:ℝ→ℝ) (s:ContDiff ℝ (⊤:ℕ∞) p) (cd:Continuous d) (hd:∀ s,HasDerivAt p (d s) s) (hp:∀ s,0≤ p s) :
    Integrable (fun x=>1/‖z x‖^2*f x^2) ∧ ∫ x,1/‖z x‖^2*f x^2≤4*((∫ x,K i f x)-∫ x,PP p d (‖z x‖^2)*f x^2) := by
  have cz:=c.1
  --> cz : ContDiff ℝ (↑⊤) z
  have cz':=cz.continuous
  --> cz' : Continuous z
  have cp:=s.continuous
  --> cp : Continuous p
  obtain ⟨e,-,ep,et⟩:=exists_seq_strictAnti_tendsto (0:ℝ)
  --> e : ℕ → ℝ;  ep : ∀ (n : ℕ), 0 < e n;  et : Tendsto e atTop (𝓝 0)
  have I (n):=h.i2 (g:=fun x=>‖z x‖^2/(‖z x‖^2+e n)^2) (by have:=ep n;/-> n : ℕ;  this : 0 < e n  ⊢ Continuous fun x => ‖z x‖ ^ 2 / (‖z x‖ ^ 2 + e n) ^ 2 -/ fun_prop (disch:=intros;/-> x✝ : X  ⊢ (‖z x✝‖ ^ 2 + e n) ^ 2 ≠ 0 -/ positivity))
  --> I : ∀ (n : ℕ), Integrable (fun x => ‖z x‖ ^ 2 / (‖z x‖ ^ 2 + e n) ^ 2 * f x ^ 2) volume
  refine fat I (by intros;positivity) (fun n=>?_) fun x=>?_
  --> n : ℕ  ⊢ ∫ (x : X), ‖z x‖ ^ 2 / (‖z x‖ ^ 2 + e n) ^ 2 * f x ^ 2 ≤ …
  · have en:=ep n
    --> en : 0 < e n
    have:=rad h c (fun s=>(1/2)/(s+e n)+p s) (fun s=>-(1/2)/(s+e n)^2+d s) ((contDiff_const.div ((cz.norm_sq ℝ).add contDiff_const) (fun x=>by positivity)).add (s.comp (cz.norm_sq ℝ)))
      (fun s hs=>(((hasDerivAt_const s (1/2:ℝ)).div ((hasDerivAt_id' s).add_const (e n)) (by positivity)).add (hd s)).congr_deriv (by simp))
      (((hi (I n)).mul (1/4)).add (hi (h.i2 (g:=fun x=>PP p d (‖z x‖^2)) (by unfold PP;fun_prop)))) (fun x=>by
        --> x : X
        --> ⊢ 1 / 4 * (‖z x‖ ^ 2 / (‖z x‖ ^ 2 + e n) ^ 2 * f x ^ 2) + PP p d (‖z x‖ ^ 2) * f x ^ 2 ≤ (3 * (1 / 2 / (‖z x‖ ^ 2 + e n) + p (‖z x‖ ^ 2)) + ‖z x‖ ^ 2 * (2 * (-(1 / 2) / (‖z x‖ ^ 2 + e n) ^ 2 + d (‖z x‖ ^ 2)) - (1 / 2 / (‖z x‖ ^ 2 + e n) + p (‖z x‖ ^ 2)) ^ 2)) * f x ^ 2
        have u:=sq_nonneg ‖z x‖
        --> u : 0 ≤ ‖z x‖ ^ 2
        simp only [PP];generalize ‖z x‖^2=r at *
        --> r : ℝ;  u : 0 ≤ r
        --> ⊢ 1 / 4 * (r / (r + e n) ^ 2 * f x ^ 2) + (2 * p r + 2 * r * d r - r * p r ^ 2) * f x ^ 2 ≤ (3 * (1 / 2 / (r + e n) + p r) + r * (2 * (-(1 / 2) / (r + e n) ^ 2 + d r) - (1 / 2 / (r + e n) + p r) ^ 2)) * f x ^ 2
        have:=hp r
        --> this : 0 ≤ p r
        apply (le_add_of_nonneg_right (show 0≤(3/2*e n/(r+e n)^2+p r*e n/(r+e n))*f x^2 by positivity)).trans_eq
        --> ⊢ … + (3 / 2 * e n / (r + e n) ^ 2 + p r * e n / (r + e n)) * f x ^ 2 = …
        field_simp;/-> ⊢ f x ^ 2 * 2 * (2 * (r + 4 * (r + e n) ^ 2 * (2 * (p r + r * d r) - r * p r ^ 2)) + 4 * e n * (3 + (r + e n) * 2 * p r)) = 4 * f x ^ 2 * ((r + e n) * 2 * 3 * (1 + (r + e n) * 2 * p r) + r * (2 ^ 2 * (-1 + (r + e n) ^ 2 * 2 * d r) - (1 + (r + e n) * 2 * p r) ^ 2)) -/ ring)
    --> this : (1 / 4 * ∫ (x : X), ‖z x‖ ^ 2 / (‖z x‖ ^ 2 + e n) ^ 2 * f x ^ 2) + ∫ (x : X), PP p d (‖z x‖ ^ 2) * f x ^ 2 ≤ ∫ (x : X), K i f x
    linarith
  --> x : X
  --> ⊢ Tendsto (fun x_1 => ‖z x‖ ^ 2 / (‖z x‖ ^ 2 + e x_1) ^ 2 * f x ^ 2) atTop (𝓝 (1 / ‖z x‖ ^ 2 * f x ^ 2))
  · by_cases q:‖z x‖=0
    --> q : ‖z x‖ = 0
    · simp [q]
    --> q : ¬‖z x‖ = 0
    · have:=((tendsto_const_nhds (x:=‖z x‖^2)).div ((et.const_add (‖z x‖^2)).pow 2) (by positivity)).mul_const (f x^2)
      --> this : Tendsto (fun x_1 => ((fun x_2 => ‖z x‖ ^ 2) / fun x_2 => (‖z x‖ ^ 2 + e x_2) ^ 2) x_1 * f x ^ 2) atTop (𝓝 (‖z x‖ ^ 2 / (‖z x‖ ^ 2 + 0) ^ 2 * f x ^ 2))
      rwa [show ‖z x‖^2/(‖z x‖^2+0)^2=1/‖z x‖^2 by rw [add_zero];field_simp] at this
lemma h0 (h:T f) {i z} (c:Co i z) : Integrable (fun x=>1/‖z x‖^2*f x^2) ∧ ∫ x,1/‖z x‖^2*f x^2≤4*∫ x,K i f x := by
  simpa [PP] using hardy h c (fun _=>0) (fun _=>0) contDiff_const continuous_const (fun s=>hasDerivAt_const _ _) (by simp)
lemma kp (i f) : 0≤∫ x,K i f x := integral_nonneg fun x=>by unfold K;/-> ⊢ 0 x ≤ ∑ k, D f (ev i k) x ^ 2 -/ positivity
def Good (g:X→ℝ) := ∀ e:ℝ,0< e→∃ C:ℝ,∀ f,T f→∃ a,HI (fun x=>g x*f x^2) a ∧ |a|≤ e*(∑ i,∫ x,K i f x)+C*∫ x,f x^2
lemma Good.i (h:Good g) (t:T f) : Integrable (fun x=>g x*f x^2) := by
  obtain ⟨_,h⟩:=h 1 one_pos
  --> w✝ : ℝ
  --> h : ∀ (f : X → ℝ), T f → ∃ a, HI (fun x => g x * f x ^ 2) a ∧ |a| ≤ (1 * ∑ i, ∫ (x : X), K i f x) + w✝ * ∫ (x : X), f x ^ 2
  exact (h f t).choose_spec.1.1
lemma gc (c:ℝ) : Good fun _=>c := fun e he=>⟨|c|,fun f h=>⟨_,(hi h.i0).mul c,by
  --> ⊢ |c * ∫ (x : X), f x ^ 2| ≤ (e * ∑ i, ∫ (x : X), K i f x) + |c| * ∫ (x : X), f x ^ 2
  rw [abs_mul,abs_of_nonneg (integral_nonneg fun x=>sq_nonneg (f x))]
  --> ⊢ |c| * ∫ (x : X), f x ^ 2 ≤ (e * ∑ i, ∫ (x : X), K i f x) + |c| * ∫ (x : X), f x ^ 2
  exact le_add_of_nonneg_left (mul_nonneg he.le (Finset.sum_nonneg fun i _=>kp i f))⟩⟩
lemma Good.add (h:Good f) (k:Good g) : Good fun x=>f x+g x := by
  intro e he
  --> e : ℝ;  he : 0 < e
  --> ⊢ ∃ C, ∀ (f_1 : X → ℝ), T f_1 → ∃ a, HI (fun x => (fun x => f x + g x) x * f_1 x ^ 2) a ∧ |a| ≤ (e * ∑ i, ∫ (x : X), K i f_1 x) + C * ∫ (x : X), f_1 x ^ 2
  obtain ⟨C,h⟩:=h _ (half_pos he);obtain ⟨B,k⟩:=k _ (half_pos he)
  --> C : ℝ
  --> h : ∀ (f_1 : X → ℝ), T f_1 → ∃ a, HI (fun x => f x * f_1 x ^ 2) a ∧ |a| ≤ (e / 2 * ∑ i, ∫ (x : X), K i f_1 x) + C * ∫ (x : X), f_1 x ^ 2
  --> B : ℝ
  --> k : ∀ (f : X → ℝ), T f → ∃ a, HI (fun x => g x * f x ^ 2) a ∧ |a| ≤ (e / 2 * ∑ i, ∫ (x : X), K i f x) + B * ∫ (x : X), f x ^ 2
  refine ⟨C+B,fun u t=>?_⟩
  --> u : X → ℝ;  t : T u
  --> ⊢ ∃ a, HI (fun x => (fun x => f x + g x) x * u x ^ 2) a ∧ |a| ≤ (e * ∑ i, ∫ (x : X), K i u x) + (C + B) * ∫ (x : X), u x ^ 2
  obtain ⟨a,h,_⟩:=h u t;obtain ⟨b,k,_⟩:=k u t
  --> a : ℝ;  h : HI (fun x => f x * u x ^ 2) a
  --> right✝¹ : |a| ≤ (e / 2 * ∑ i, ∫ (x : X), K i u x) + C * ∫ (x : X), u x ^ 2;  b : ℝ
  --> k : HI (fun x => g x * u x ^ 2) b
  --> right✝ : |b| ≤ (e / 2 * ∑ i, ∫ (x : X), K i u x) + B * ∫ (x : X), u x ^ 2
  exact ⟨a+b,by simpa only [add_mul] using h.add k,by linarith [abs_add_le a b]⟩
lemma Good.sub (h:Good f) (k:Good g) : Good fun x=>f x-g x := by
  refine h.add (g:=fun x=>-g x) fun e he=>(k e he).imp fun C k u t=>?_
  --> e : ℝ;  he : 0 < e;  C : ℝ
  --> k : ∀ (f : X → ℝ), T f → ∃ a, HI (fun x => g x * f x ^ 2) a ∧ |a| ≤ (e * ∑ i, ∫ (x : X), K i f x) + C * ∫ (x : X), f x ^ 2
  --> u : X → ℝ;  t : T u
  --> ⊢ ∃ a, HI (fun x => (fun x => -g x) x * u x ^ 2) a ∧ |a| ≤ (e * ∑ i, ∫ (x : X), K i u x) + C * ∫ (x : X), u x ^ 2
  obtain ⟨b,k,l⟩:=k u t
  --> b : ℝ;  k : HI (fun x => g x * u x ^ 2) b
  --> l : |b| ≤ (e * ∑ i, ∫ (x : X), K i u x) + C * ∫ (x : X), u x ^ 2
  exact ⟨-b,by simpa using k.mul (-1),by simpa using l⟩
lemma gs (s:Finset (Fin 11)) {f:Fin 11→ X→ℝ} (h:∀ i,Good (f i)) : Good fun x=>∑ i∈s,f i x := by
  induction s using Finset.induction with
  --> ⊢ Good fun x => ∑ i ∈ ∅, f i x
  | empty => simpa using gc 0
  --> a : Fin 11;  n : a ∉ s;  k : Good fun x => ∑ i ∈ s, f i x  ⊢ Good fun x => ∑ i ∈ insert a s, f i x
  | insert a s n k => simpa [n] using (h a).add k
lemma gz {i z} (c:Co i z) (q:ℝ) : Good fun x=>q/‖z x‖ := by
  refine fun e he=>⟨q^2/e,fun f h=>?_⟩
  --> e : ℝ;  he : 0 < e;  f : X → ℝ;  h : T f
  --> ⊢ ∃ a, HI (fun x => (fun x => q / ‖z x‖) x * f x ^ 2) a ∧ |a| ≤ (e * ∑ i, ∫ (x : X), K i f x) + q ^ 2 / e * ∫ (x : X), f x ^ 2
  have a:=h0 h c
  --> a : Integrable (fun x => 1 / ‖z x‖ ^ 2 * f x ^ 2) volume ∧ ∫ (x : X), 1 / ‖z x‖ ^ 2 * f x ^ 2 ≤ 4 * ∫ (x : X), K i f x
  have b:=((hi a.1).mul (e/4)).add ((hi h.i0).mul (q^2/e))
  --> b : HI (fun x => e / 4 * (1 / ‖z x‖ ^ 2 * f x ^ 2) + q ^ 2 / e * f x ^ 2) ((e / 4 * ∫ (x : X), 1 / ‖z x‖ ^ 2 * f x ^ 2) + q ^ 2 / e * ∫ (x : X), f x ^ 2)
  have l (x):‖q/‖z x‖*f x^2‖≤ e/4*(1/‖z x‖^2*f x^2)+q^2/e*f x^2 := by
    rw [Real.norm_eq_abs,abs_mul,abs_div,abs_norm,abs_sq,←sq_abs q]
    --> ⊢ |q| / ‖z x‖ * f x ^ 2 ≤ e / 4 * (1 / ‖z x‖ ^ 2 * f x ^ 2) + |q| ^ 2 / e * f x ^ 2
    simp only [div_eq_mul_inv,←inv_pow];generalize ‖z x‖⁻¹=r;generalize |q|=u
    --> r u : ℝ  ⊢ u * r * f x ^ 2 ≤ e * 4⁻¹ * (1 * r ^ 2 * f x ^ 2) + u ^ 2 * e⁻¹ * f x ^ 2
    apply (le_add_of_nonneg_right (show 0≤(e*r/2-u)^2/e*f x^2 by positivity)).trans_eq
    --> ⊢ u * r * f x ^ 2 + (e * r / 2 - u) ^ 2 / e * f x ^ 2 = e * 4⁻¹ * (1 * r ^ 2 * f x ^ 2) + u ^ 2 * e⁻¹ * f x ^ 2
    field_simp;/-> ⊢ f x ^ 2 * (u * r * e * 2 ^ 2 + (r * e - u * 2) ^ 2) * 4 = f x ^ 2 * 2 ^ 2 * (r ^ 2 * e ^ 2 + u ^ 2 * 4) -/ ring
  have c1:=c.1.continuous
  --> c1 : Continuous z
  have c2:=h.1.continuous
  --> c2 : Continuous f
  refine ⟨_,hi (b.1.mono' (Measurable.aestronglyMeasurable (by fun_prop)) (.of_forall l)),(norm_integral_le_of_norm_le b.1 (.of_forall l)).trans ?_⟩
  --> ⊢ ∫ (x : X), e / 4 * (1 / ‖z x‖ ^ 2 * f x ^ 2) + q ^ 2 / e * f x ^ 2 ≤ …
  rw [b.2]
  --> ⊢ (e / 4 * ∫ (x : X), 1 / ‖z x‖ ^ 2 * f x ^ 2) + q ^ 2 / e * ∫ (x : X), f x ^ 2 ≤ …
  nlinarith [a.2,Finset.single_le_sum (fun i _=>kp i f) (Finset.mem_univ i)]
def vn (y:Space) := (nuclei.map fun n=>n.1/‖y-n.2‖).sum
def U (i:Fin 11) (x:X) := (∑ j,1/‖x i-x j‖)-vn (x i)
abbrev M := molecule 11 6 nuclei
lemma gv (i) : Good fun x=>vn (x i) := by
  unfold vn
  --> ⊢ Good fun x => (List.map (fun n => n.1 / ‖x i - n.2‖) nuclei).sum
  induction nuclei with
  --> ⊢ Good fun x => (List.map (fun n => n.1 / ‖x i - n.2‖) []).sum
  | nil => exact gc 0
  --> a : ℝ × Space;  l : List (ℝ × Space);  h : Good fun x => (List.map (fun n => n.1 / ‖x i - n.2‖) l).sum
  --> ⊢ Good fun x => (List.map (fun n => n.1 / ‖x i - n.2‖) (a :: l)).sum
  | cons a l h => exact (gz (co i a.2) a.1).add h
lemma gp (i j) : Good fun x=>1/‖x i-x j‖ := by
  by_cases h:j=i
  --> h : j = i
  · simpa [h] using gc 0
  --> h : ¬j = i
  · exact gz (i:=i) ⟨by fun_prop,by intros;simp [ev,h];abel⟩ 1
lemma gU (i) : Good (U i) := (gs _ (gp i)).sub (gv i)
lemma gV : Good M.potential := (gs _ fun i=>(gs _ (gp i)).sub (gv i)).add (gc _)
def en (f:X→ℝ) (x:X) := 1/2*(∑ i,K i f x)+M.potential x*f x^2
lemma ene (f) : M.energy f=∫ x,en f x := by
  unfold Particles.energy en kinetic K D ev
  --> ⊢ ∫ (x : Fin 11 → Space), ∑ i, ∑ k, (fderiv ℝ f x) (Pi.single i (EuclideanSpace.single k 1)) ^ 2 / (2 * M.mass i) + M.potential x * f x ^ 2 = ∫ (x : X), 1 / 2 * ∑ i, ∑ k, (fderiv ℝ f x) (Pi.single i (EuclideanSpace.single k 1)) ^ 2 + M.potential x * f x ^ 2
  congr 1;ext x;simp only [M,molecule,←Finset.sum_div];/-> x : Fin 11 → Space  ⊢ (∑ i, ∑ i_1, (fderiv ℝ f x) (Pi.single i (EuclideanSpace.single i_1 1)) ^ 2) / (2 * 1) + (coulomb nuclei x + nuclearRepulsion nuclei) * f x ^ 2 = … + (coulomb nuclei x + nuclearRepulsion nuclei) * f x ^ 2 -/ ring
lemma T.e (h:T f) : HI (en f) (M.energy f) := ⟨(((his _ fun i=>hi (h.ik i)).mul _).add (hi (gV.i h))).1,(ene f).symm⟩
lemma bdd : BddBelow (M.energy '' {f|M.IsState f}) := by
  obtain ⟨C,h⟩:=gV (1/2) (by norm_num)
  --> C : ℝ
  --> h : ∀ (f : X → ℝ), T f → ∃ a, HI (fun x => M.potential x * f x ^ 2) a ∧ |a| ≤ (1 / 2 * ∑ i, ∫ (x : X), K i f x) + C * ∫ (x : X), f x ^ 2
  use -C;rintro _ ⟨f,s,rfl⟩
  --> f : (Fin 11 → Space) → ℝ;  s : f ∈ {f | M.IsState f}  ⊢ -C ≤ M.energy f
  have t:T f:=⟨s.1,s.2.1⟩
  obtain ⟨a,h,l⟩:=h f t
  --> a : ℝ;  h : HI (fun x => M.potential x * f x ^ 2) a
  --> l : |a| ≤ (1 / 2 * ∑ i, ∫ (x : X), K i f x) + C * ∫ (x : X), f x ^ 2
  rw [ene];unfold en;rw [(((his _ fun i=>hi (t.ik i)).mul _).add h).2]
  --> ⊢ -C ≤ (1 / 2 * ∑ i, ∫ (x : X), K i f x) + a
  rw [s.2.2.2] at l;/-> l : |a| ≤ (1 / 2 * ∑ i, ∫ (x : X), K i f x) + C * 1 -/ linarith [neg_abs_le a]
def qq (f:X→ℝ) (x:X) := en f x-M.groundEnergy*f x^2
def Q (f:X→ℝ) := M.energy f-M.groundEnergy*∫ x,f x^2
lemma T.q (h:T f) : HI (qq f) (Q f) := h.e.sub ((hi h.i0).mul _)
lemma dcm (h:Sm f) (c:ℝ) (v x) : D (fun x=>c*f x) v x=c*D f v x := by rw [dm contDiff_const h];/-> ⊢ c * D f v x + f x * D (fun x => c) v x = c * D f v x -/ simp [D]
lemma enc (h:Sm f) (c:ℝ) (x) : en (fun x=>c*f x) x=c^2*en f x := by
  simp only [en,K,dcm h,mul_pow,←Finset.mul_sum];/-> ⊢ 1 / 2 * (c ^ 2 * ∑ i, ∑ i_1, D f (ev i i_1) x ^ 2) + M.potential x * (c ^ 2 * f x ^ 2) = c ^ 2 * (1 / 2 * ∑ i, ∑ k, D f (ev i k) x ^ 2 + M.potential x * f x ^ 2) -/ ring
lemma qp (h:T f) (p:Pauli 6 f) : 0≤ Q f := by
  rcases (show 0≤∫ x,f x^2 from integral_nonneg fun x=>sq_nonneg (f x)).eq_or_lt with z|z
  --> z : 0 = ∫ (x : X), f x ^ 2
  · have:=(Continuous.ae_eq_iff_eq volume (h.1.continuous.pow 2) continuous_zero).1 ((integral_eq_zero_iff_of_nonneg (fun x=>sq_nonneg (f x)) h.i0).1 z.symm)
    --> this : f ^ 2 = 0
    have:f=fun _=>0:=funext fun x=>by simpa using congrFun this x
    --> this : f = fun x => 0
    simp [this,Q,ene,en,K,D]
  --> z : 0 < ∫ (x : X), f x ^ 2
  · obtain ⟨c,e⟩:∃ c:ℝ,c^2=(∫ x,f x^2)⁻¹:=⟨_,Real.sq_sqrt (by positivity)⟩
    have t:=h.mul (contDiff_const (c:=c))
    --> t : T fun x => c * f x
    have:M.groundEnergy≤ M.energy (fun x=>c*f x):=csInf_le bdd ⟨_,⟨t.1,t.2,fun i j a b x=>by simp [p i j a b x],by simp only [mul_pow,integral_const_mul,e];field_simp⟩,rfl⟩
    simp only [ene,enc h.1,integral_const_mul,e] at this
    --> this : M.groundEnergy ≤ (∫ (x : X), f x ^ 2)⁻¹ * ∫ (a : X), en f a
    rw [le_inv_mul_iff₀ z] at this;rw [Q,ene];/-> this : (∫ (x : X), f x ^ 2) * M.groundEnergy ≤ ∫ (a : X), en f a  ⊢ 0 ≤ (∫ (x : X), en f x) - M.groundEnergy * ∫ (x : X), f x ^ 2 -/ linarith
lemma Ve (x) : M.potential x=(∑ i,∑ j,1/‖x i-x j‖)/2-(∑ i,vn (x i))+nuclearRepulsion nuclei := by
  change (∑ i,((∑ j∈Finset.Iio i,1/‖x i-x j‖)-vn (x i)))+_=_
  --> ⊢ ∑ i, (∑ j < i, 1 / ‖x i - x j‖ - vn (x i)) + nuclearRepulsion nuclei = …
  have a (i j):1/‖x i-x j‖=(if j< i then 1/‖x i-x j‖ else 0)+(if i< j then 1/‖x j-x i‖ else 0):=by
    rcases lt_trichotomy i j with h|h|h
    --> h : i < j
    · simp [h,h.not_gt,norm_sub_rev]
    --> h : i = j
    · simp [h]
    --> h : j < i
    · simp [h,h.not_gt]
  have b:=Fintype.sum_congr _ _ fun i=>Fintype.sum_congr _ _ (a i)
  --> b : ∑ a, ∑ a_1, 1 / ‖x a - x a_1‖ = ∑ a, ∑ a_1, ((if a_1 < a then 1 / ‖x a - x a_1‖ else 0) + if a < a_1 then 1 / ‖x a_1 - x a‖ else 0)
  simp only [Finset.sum_add_distrib] at b
  --> b : ∑ a, ∑ a_1, 1 / ‖x a - x a_1‖ = (∑ x_1, ∑ x_2, if x_2 < x_1 then 1 / ‖x x_1 - x x_2‖ else 0) + ∑ x_1, ∑ x_2, if x_1 < x_2 then 1 / ‖x x_2 - x x_1‖ else 0
  rw [Finset.sum_comm (f:=fun i j=>if i< j then 1/‖x j-x i‖ else 0)] at b
  --> b : ∑ a, ∑ a_1, 1 / ‖x a - x a_1‖ = … + ∑ y, ∑ x_1, if x_1 < y then 1 / ‖x y - x x_1‖ else 0
  simp only [←Finset.sum_filter,Finset.filter_gt_eq_Iio] at b
  --> b : ∑ a, ∑ a_1, 1 / ‖x a - x a_1‖ = ∑ x_1, ∑ x_2 < x_1, 1 / ‖x x_1 - x x_2‖ + ∑ x_1, ∑ x_2 < x_1, 1 / ‖x x_1 - x x_2‖
  rw [b,Finset.sum_sub_distrib];/-> ⊢ ∑ x_1, ∑ j < x_1, 1 / ‖x x_1 - x j‖ - ∑ x_1, vn (x x_1) + nuclearRepulsion nuclei = (∑ x_1, ∑ x_2 < x_1, 1 / ‖x x_1 - x x_2‖ + ∑ x_1, ∑ x_2 < x_1, 1 / ‖x x_1 - x x_2‖) / 2 - ∑ i, vn (x i) + nuclearRepulsion nuclei -/ ring
lemma Vr (i x) : M.potential x-U i x=(∑ a,∑ b,1/‖x (i.succAbove a)-x (i.succAbove b)‖)/2-(∑ a,vn (x (i.succAbove a)))+nuclearRepulsion nuclei := by
  simp only [Ve,U,Fin.sum_univ_succAbove _ i,Finset.sum_add_distrib,sub_self,norm_zero,norm_sub_rev (x i)];ring
lemma perm (h:T f) (s:Equiv.Perm (Fin 11)) : T (fun x=>f (x∘ s)) ∧ Q (fun x=>f (x∘ s))=Q f := by
  let L:X≃L[ℝ]X:=(LinearEquiv.funCongrLeft ℝ Space s).toContinuousLinearEquiv
  have t:T (fun x=>f (x∘ s)):=⟨h.1.comp L.contDiff,h.2.comp_homeomorph L.toHomeomorph⟩
  have d (i x):K i (fun x=>f (x∘ s)) x=K (s.symm i) f (x∘ s):=by
    refine Fintype.sum_congr _ _ fun k=>?_
    --> k : Fin 3  ⊢ D (fun x => f (x ∘ ⇑s)) (ev i k) x ^ 2 = D f (ev ((Equiv.symm s) i) k) (x ∘ ⇑s) ^ 2
    have:L (ev i k)=ev (s.symm i) k:=by
      funext j;change ev i k (s j)=_;/-> j : Fin 11  ⊢ ev i k (s j) = ev ((Equiv.symm s) i) k j -/ simp [ev,Pi.single_apply,Equiv.eq_symm_apply]
    change fderiv ℝ (f∘ L) x _^2=_
    --> ⊢ (fderiv ℝ (f ∘ ⇑L) x) (ev i k) ^ 2 = D f (ev ((Equiv.symm s) i) k) (x ∘ ⇑s) ^ 2
    rw [L.comp_right_fderiv,←this];/-> ⊢ (fderiv ℝ f (L x) ∘SL ↑L) (ev i k) ^ 2 = D f (L (ev i k)) (x ∘ ⇑s) ^ 2 -/ rfl
  have v (x:X):M.potential (x∘ s)=M.potential x:=by
    rw [Ve,Ve];congr 2
    --> ⊢ (∑ i, ∑ j, 1 / ‖(x ∘ ⇑s) i - (x ∘ ⇑s) j‖) / 2 = (∑ i, ∑ j, 1 / ‖x i - x j‖) / 2
    · congr 1;/-> ⊢ ∑ i, ∑ j, 1 / ‖(x ∘ ⇑s) i - (x ∘ ⇑s) j‖ = ∑ i, ∑ j, 1 / ‖x i - x j‖ -/ exact Fintype.sum_equiv s _ _ fun i=>Fintype.sum_equiv s _ _ fun j=>rfl
    --> ⊢ ∑ i, vn ((x ∘ ⇑s) i) = ∑ i, vn (x i)
    · exact Fintype.sum_equiv s _ _ fun i=>rfl
  refine ⟨t,?_⟩
  --> ⊢ (Q fun x => f (x ∘ ⇑s)) = Q f
  rw [←t.q.2,←h.q.2,←((volume_measurePreserving_piCongrLeft (fun _=>Space) s).symm).integral_comp' (qq f)]
  --> ⊢ ∫ (x : X), qq (fun x => f (x ∘ ⇑s)) x = ∫ (x : Fin 11 → Space), qq f ((MeasurableEquiv.piCongrLeft (fun x => Space) s).symm x)
  congr 1;ext x;change _=qq f (x∘ s)
  --> x : X  ⊢ qq (fun x => f (x ∘ ⇑s)) x = qq f (x ∘ ⇑s)
  simp only [qq,en,d,v,s.symm.sum_comp (fun i=>K i f (x∘ s))]
lemma sqs (S:Finset (Fin 11)) (a:Fin 11→ℝ) (h:∀ i j,j≠i→ a i*a j=0) : (∑ i∈S,a i)^2=∑ i∈S,a i^2 := by
  simp only [sq,Finset.sum_mul_sum]
  --> ⊢ ∑ i ∈ S, ∑ j ∈ S, a i * a j = ∑ x ∈ S, a x * a x
  exact Finset.sum_congr rfl fun i m=>Finset.sum_eq_single_of_mem i m fun j _=>h i j
lemma disj (S:Finset (Fin 11)) (F:Fin 11→ X→ℝ) (t:∀ i,T (F i)) (h:∀ x i j,j≠i→ x∉tsupport (F i) ∨ x∉tsupport (F j)) (p:Pauli 6 fun x=>∑ i∈S,F i x) : 0≤∑ i∈S,Q (F i) := by
  have u:T fun x=>∑ i∈S,F i x:=⟨ContDiff.sum fun i _=>(t i).1,by
    --> ⊢ HasCompactSupport fun x => ∑ i ∈ S, F i x
    clear p
    induction S using Finset.induction with
    --> ⊢ HasCompactSupport fun x => ∑ i ∈ ∅, F i x
    | empty => exact HasCompactSupport.zero
    --> a : Fin 11;  s : Finset (Fin 11);  n : a ∉ s;  k : HasCompactSupport fun x => ∑ i ∈ s, F i x
    --> ⊢ HasCompactSupport fun x => ∑ i ∈ insert a s, F i x
    | insert a s n k => simp only [Finset.sum_insert n];/-> ⊢ HasCompactSupport fun x => F a x + ∑ i ∈ s, F i x -/ exact (t a).2.add k⟩
  refine (qp u p).trans (u.q.le (his S fun i=>(t i).q) fun x=>?_)
  --> x : X  ⊢ qq (fun x => ∑ i ∈ S, F i x) x ≤ ∑ i ∈ S, qq (F i) x
  have a:=sqs S (F · x) fun i j n=>by rcases h x i j n with h|h <;> simp [image_eq_zero_of_notMem_tsupport h]
  --> a : (∑ i ∈ S, F i x) ^ 2 = ∑ i ∈ S, F i x ^ 2
  have b (v):D (fun x=>∑ i∈S,F i x) v x^2=∑ i∈S,D (F i) v x^2:=by
    rw [←sqs S _ fun i j n=>by rcases h x i j n with h|h <;> simp [D,fderiv_of_notMem_tsupport ℝ h]]
    --> ⊢ D (fun x => ∑ i ∈ S, F i x) v x ^ 2 = (∑ i ∈ S, D (F i) v x) ^ 2
    simp [D,fderiv_fun_sum fun i _=>df (t i).1 x]
  simp only [qq,en,K,a,b,Finset.sum_sub_distrib,Finset.sum_add_distrib,←Finset.mul_sum,Finset.sum_comm (s:=S),le_refl]
def Pa (i:Fin 11) (f:X→ℝ) := ∀ a b:Fin 11,a≠i→ b≠i→ a≠b→(a.val<6↔b.val<6)→∀ x,f (x∘ Equiv.swap a b)= -f x
open Equiv in
lemma far (h:T f) {i} (p:Pa i f) (s:∀ x∈tsupport f,∀ j,j≠i→‖x j‖<‖x i‖) : 0≤ Q f := by
  let c (j:Fin 11):ℝ:=if j=i then 1 else -1
  let F (j) (x:X):=c j*f (x∘ swap i j)
  let S:=Finset.univ.filter fun j:Fin 11=>(j.val<6↔i.val<6)
  have t (j):T (F j):=(perm h _).1.mul contDiff_const
  have q (j):Q (F j)=Q f:=by
    have:c j^2=1:=by simp [c]
    rw [←(perm h (swap i j)).2]
    --> ⊢ Q (F j) = Q fun x => f (x ∘ ⇑(swap i j))
    simp only [F,Q,ene,enc (perm h _).1.1,mul_pow,this,one_mul]
  have su (j x) (m:x∈tsupport (F j)) (k) (n:k≠j):‖x k‖<‖x j‖:=by
    have:x∘ swap i j∈tsupport f:=map_mem_closure (f:=fun x:X=>x∘ swap i j) (by fun_prop) m (fun x m=>right_ne_zero_of_mul m)
    simpa using s _ this (swap i j k) (by simpa [swap_apply_eq_iff] using n)
  have:=disj S F t (fun x a b n=>by by_contra! m;exact lt_asymm (su a x m.1 b n) (su b x m.2 a n.symm)) (by
    --> ⊢ Pauli 6 fun x => ∑ i ∈ S, F i x
    intro a b n e x
    --> a b : Fin 11;  n : a ≠ b;  e : ↑a < 6 ↔ ↑b < 6;  x : Fin 11 → Space
    --> ⊢ (fun x => ∑ i ∈ S, F i x) (x ∘ ⇑(swap a b)) = -(fun x => ∑ i ∈ S, F i x) x
    simp only [←Finset.sum_neg_distrib]
    --> ⊢ ∑ i ∈ S, F i (x ∘ ⇑(swap a b)) = ∑ x_1 ∈ S, -F x_1 x
    clear su q t s h
    refine Finset.sum_equiv (swap a b) (fun j=>by simp only [S,Finset.mem_filter,Finset.mem_univ];grind) fun j m=>?_
    --> j : Fin 11;  m : j ∈ S  ⊢ F j (x ∘ ⇑(swap a b)) = -F ((swap a b) j) x
    have m:j.val<6↔i.val<6:=(Finset.mem_filter.1 m).2
    simp only [F]
    --> ⊢ c j * f ((x ∘ ⇑(swap a b)) ∘ ⇑(swap i j)) = -(c ((swap a b) j) * f (x ∘ ⇑(swap i ((swap a b) j))))
    by_cases u:j≠a∧j≠b
    --> u : j ≠ a ∧ j ≠ b
    · rw [swap_apply_of_ne_of_ne u.1 u.2,←mul_neg,←p (swap i j a) (swap i j b) (by grind) (by grind) (by simpa) (by grind)]
      --> ⊢ … = c j * f ((x ∘ ⇑(swap i j)) ∘ ⇑(swap ((swap i j) a) ((swap i j) b)))
      congr 2;funext k;simp only [Function.comp];congr 1;clear p;/-> k : Fin 11  ⊢ (swap a b) ((swap i j) k) = (swap i j) ((swap ((swap i j) a) ((swap i j) b)) k) -/ grind
    --> u : ¬(j ≠ a ∧ j ≠ b)
    · by_cases v:a≠i∧b≠i
      --> v : a ≠ i ∧ b ≠ i
      · rw [←mul_neg,←p a b v.1 v.2 n e];clear p
        --> ⊢ … = c ((swap a b) j) * f ((x ∘ ⇑(swap i ((swap a b) j))) ∘ ⇑(swap a b))
        congr 1
        --> ⊢ c j = c ((swap a b) j)
        · simp only [c];/-> ⊢ (if j = i then 1 else -1) = if (swap a b) j = i then 1 else -1 -/ grind
        --> ⊢ f ((x ∘ ⇑(swap a b)) ∘ ⇑(swap i j)) = f ((x ∘ ⇑(swap i ((swap a b) j))) ∘ ⇑(swap a b))
        · congr 1;funext k;simp only [Function.comp];congr 1;/-> k : Fin 11  ⊢ (swap a b) ((swap i j) k) = (swap i ((swap a b) j)) ((swap a b) k) -/ grind
      --> v : ¬(a ≠ i ∧ b ≠ i)
      · rw [←neg_mul];clear p;congr 1
        --> ⊢ c j = -c ((swap a b) j)
        · simp only [c];/-> ⊢ (if j = i then 1 else -1) = -if (swap a b) j = i then 1 else -1 -/ grind
        --> ⊢ f ((x ∘ ⇑(swap a b)) ∘ ⇑(swap i j)) = f (x ∘ ⇑(swap i ((swap a b) j)))
        · congr 1;funext k;simp only [Function.comp];congr 1;/-> k : Fin 11  ⊢ (swap a b) ((swap i j) k) = (swap i ((swap a b) j)) k -/ grind)
  --> this : 0 ≤ ∑ i ∈ S, Q (F i)
  simp only [q,Finset.sum_const,nsmul_eq_mul] at this
  --> this : 0 ≤ ↑S.card * Q f
  exact nonneg_of_mul_nonneg_right this (Nat.cast_pos.2 (Finset.card_pos.2 ⟨i,by simp [S]⟩))
lemma ion (h:T f) {i} (p:Pa i f) : 1/2*(∫ x,K i f x)+(∫ x,U i x*f x^2)≤ Q f := by
  obtain ⟨R,rp,hR⟩:=h.2.isBounded.exists_pos_norm_le
  --> R : ℝ;  rp : R > 0;  hR : ∀ x ∈ tsupport f, ‖x‖ ≤ R
  obtain ⟨a,ha⟩:=exists_norm_eq Space (show 0≤2*R+1 by positivity)
  --> a : Space;  ha : ‖a‖ = 2 * R + 1
  have key (e:ℝ) (he:e∈Set.Ioo 0 1):0≤ Q f+(e^2-1)/2*(∫ x,K i f x)-(∫ x,U i x*f x^2)+11*e*∫ x,f x^2:=by
    obtain ⟨ep,e1⟩:=he
    --> ep : 0 < e;  e1 : e < 1
    let c (j):ℝ:=if j=i then e else 1
    let L:X≃L[ℝ]X:=(LinearEquiv.piCongrRight fun j=>LinearEquiv.smulOfNeZero ℝ Space (c j) (by dsimp [c];positivity)).toContinuousLinearEquiv
    let A:X≃ₜX:=L.toHomeomorph.trans (Homeomorph.addRight (Pi.single i a))
    have Le (x j):L x j=c j•x j:=rfl
    have Ae (x j):A x j=if j=i then e•x i+a else x j:=by
      change c j•x j+(Pi.single i a:X) j=_
      --> ⊢ c j • x j + Pi.single i a j = if j = i then e • x i + a else x j
      by_cases n:j=i <;> simp [c,n]
    have t:T (f∘ A):=⟨h.1.comp (L.contDiff.add contDiff_const),h.2.comp_homeomorph A⟩
    have su (x) (m:A x∈tsupport f) (j) (n:j≠i):1≤ e*(‖x i‖-‖x j‖):=by
      have u:=(norm_le_pi_norm _ i).trans (hR _ m)
      --> u : ‖A x i‖ ≤ R
      have v:=(norm_le_pi_norm _ j).trans (hR _ m)
      --> v : ‖A x j‖ ≤ R
      have w:=norm_sub_le (e•x i+a) (e•x i)
      --> w : ‖e • x i + a - e • x i‖ ≤ ‖e • x i + a‖ + ‖e • x i‖
      simp [Ae,n,norm_smul,abs_of_pos ep] at u v w
      --> u : ‖e • x i + a‖ ≤ R;  v : ‖x j‖ ≤ R;  w : ‖a‖ ≤ ‖e • x i + a‖ + e * ‖x i‖
      nlinarith [norm_nonneg (x j)]
    have q:=far t (i:=i) (fun a b u v n s x=>by
      --> ha : ‖a✝‖ = 2 * R + 1;  Ae : ∀ (x : X) (j : Fin 11), A x j = if j = i then e • x i + a✝ else x j
      --> a b : Fin 11;  u : a ≠ i;  v : b ≠ i;  n : a ≠ b;  s : ↑a < 6 ↔ ↑b < 6;  x : Fin 11 → Space
      --> ⊢ (f ∘ ⇑A) (x ∘ ⇑(Equiv.swap a b)) = -(f ∘ ⇑A) x
      change f (A _)= -f (A x)
      --> ⊢ f (A (x ∘ ⇑(Equiv.swap a b))) = -f (A x)
      rw [←p a b u v n s];congr 1;funext k;simp only [Function.comp,Ae];clear *-u v;grind) (fun x m j n=>by
      --> x : X;  m : x ∈ tsupport (f ∘ ⇑A);  j : Fin 11;  n : j ≠ i  ⊢ ‖x j‖ < ‖x i‖
      have:=su x (map_mem_closure A.continuous m fun _ h=>h) j n;/-> this : 1 ≤ e * (‖x i‖ - ‖x j‖) -/ nlinarith)
    --> q : 0 ≤ Q (f ∘ ⇑A)
    have d (j x):K j (f∘ A) x=c j^2*K j f (A x):=by
      simp only [K,Finset.mul_sum];refine Fintype.sum_congr _ _ fun k=>?_
      --> k : Fin 3  ⊢ D (f ∘ ⇑A) (ev j k) x ^ 2 = c j ^ 2 * D f (ev j k) (A x) ^ 2
      have u:HasFDerivAt A (L:X→L[ℝ]X) x:=L.hasFDerivAt.add_const _
      have v:L (ev j k)=c j•ev j k:=by funext l;rw [Le];/-> l : Fin 11  ⊢ c l • ev j k l = (c j • ev j k) l -/ by_cases n:l=j <;> simp [ev,n]
      simp [D,((df h.1 _).hasFDerivAt.comp x u).fderiv,v,mul_pow]
    haveI : (Measure.map L (volume:Measure X)).IsAddHaarMeasure := L.isAddHaarMeasure_map _
    obtain ⟨C,Cp,hC⟩:∃ C:NNReal,0< C∧Measure.map A volume=C•(volume:Measure X):=by
      refine ⟨_,Measure.addHaarScalarFactor_pos_of_isAddHaarMeasure (Measure.map L volume) volume,?_⟩
      --> ⊢ Measure.map (⇑A) volume = (Measure.map (⇑L) volume).addHaarScalarFactor volume • volume
      rw [←Measure.isAddLeftInvariant_eq_smul]
      --> ⊢ Measure.map (⇑A) volume = Measure.map (⇑L) volume
      change Measure.map ((·+Pi.single i a)∘ L) _=_
      --> ⊢ Measure.map ((fun x => x + Pi.single i a) ∘ ⇑L) volume = Measure.map (⇑L) volume
      rw [←Measure.map_map (by fun_prop) L.continuous.measurable,map_add_right_eq_self]
    have cv {g b} (H:HI g b):HI (fun x=>g (A x)) (C*b):=
      ⟨A.measurableEmbedding.integrable_map_iff.1 (by rw [hC];exact H.1.smul_measure_nnreal),by rw [←A.measurableEmbedding.integral_map,hC,integral_smul_nnreal_measure,H.2];/-> g : X → ℝ;  b : ℝ;  H : HI g b  ⊢ C • b = ↑C * b -/ rfl⟩
    refine nonneg_of_mul_nonneg_right (q.trans (t.q.le (cv (((h.q.add ((hi (h.ik i)).mul _)).sub (hi ((gU i).i h))).add ((hi h.i0).mul _))) fun x=>?_)) Cp
    --> x : X
    --> ⊢ qq (f ∘ ⇑A) x ≤ qq f (A x) + (e ^ 2 - 1) / 2 * K i f (A x) - U i (A x) * f (A x) ^ 2 + 11 * e * f (A x) ^ 2
    have v:M.potential x=M.potential (A x)-U i (A x)+U i x:=by
      rw [←sub_eq_iff_eq_add,Vr,Vr];/-> ⊢ (∑ a, ∑ b, 1 / ‖x (i.succAbove a) - x (i.succAbove b)‖) / 2 - ∑ a, vn (x (i.succAbove a)) + nuclearRepulsion nuclei = (∑ a, ∑ b, 1 / ‖A x (i.succAbove a) - A x (i.succAbove b)‖) / 2 - ∑ a, vn (A x (i.succAbove a)) + nuclearRepulsion nuclei -/ simp [Ae]
    have u:U i x*f (A x)^2≤11*e*f (A x)^2:=by
      by_cases z:f (A x)=0
      --> z : f (A x) = 0
      · simp [z]
      --> z : ¬f (A x) = 0
      apply mul_le_mul_of_nonneg_right _ (sq_nonneg _)
      --> ⊢ U i x ≤ 11 * e
      have:0≤ vn (x i):=by simp [vn,nuclei];/-> ⊢ 0 ≤ 5 / ‖x i - !₂[-0.135, -1.175, 0]‖ + (4 / ‖x i - !₂[0.226, 2.221, 0]‖ + (‖x i - !₂[-0.541, 87e-3, -1.955]‖⁻¹ + (‖x i - !₂[-0.541, 87e-3, 1.955]‖⁻¹ + ‖x i - !₂[0.852, -3.178, 0]‖⁻¹))) -/ positivity
      have b:∑ j,1/‖x i-x j‖≤∑ j:Fin 11,e:=Finset.sum_le_sum fun j _=>by
        --> j : Fin 11;  x✝ : j ∈ Finset.univ  ⊢ 1 / ‖x i - x j‖ ≤ e
        by_cases n:j=i
        --> n : j = i
        · simp [n,ep.le]
        --> n : ¬j = i
        apply div_le_of_le_mul₀ (norm_nonneg _) ep.le
        --> ⊢ 1 ≤ e * ‖x i - x j‖
        nlinarith [su x (subset_closure z) j n,norm_sub_norm_le (x i) (x j)]
      exact (sub_le_self _ this).trans (by simpa using b)
    simp only [qq,en,d,v,Fin.sum_univ_succAbove _ i,c,Fin.succAbove_ne,if_true,if_false,one_pow,one_mul,Function.comp_apply]
    --> ⊢ 1 / 2 * (e ^ 2 * K i f (A x) + ∑ x_1, K (i.succAbove x_1) f (A x)) + (M.potential (A x) - U i (A x) + U i x) * f (A x) ^ 2 - M.groundEnergy * f (A x) ^ 2 ≤ 1 / 2 * (K i f (A x) + ∑ x_1, K (i.succAbove x_1) f (A x)) + M.potential (A x) * f (A x) ^ 2 - M.groundEnergy * f (A x) ^ 2 + (e ^ 2 - 1) / 2 * K i f (A x) - U i (A x) * f (A x) ^ 2 + 11 * e * f (A x) ^ 2
    linarith
  have:=le_on_closure key continuousOn_const (by fun_prop) (x:=0) (by simp)
  --> this : 0 ≤ ((Q f + (0 ^ 2 - 1) / 2 * ∫ (x : X), K i f x) - ∫ (x : X), U i x * f x ^ 2) + 11 * 0 * ∫ (x : X), f x ^ 2
  linarith
lemma ims (G:Space→ℝ) (s:ContDiff ℝ (⊤:ℕ∞) G) (t:ℝ) (tp:0< t) (b:∀ y,t*G y^2≤1e-7) (h:T f) (p:Pauli 6 f) :
    t*∑ i,(Q (fun x=>G (x i)*f x)-0.5000025*∫ x,K i (fun x=>G (x i)) x*f x^2)≤ Q f := by
  have sg (i):Sm fun x=>G (x i):=by unfold Sm;/-> ⊢ ContDiff ℝ ↑⊤ fun x => G (x i) -/ fun_prop
  have lo (x:X):1/2≤1-∑ i,t*G (x i)^2:=by
    have:=Finset.sum_le_sum (s:=.univ) fun i _=>b (x i)
    --> this : ∑ i, t * G (x i) ^ 2 ≤ ∑ i, 1e-7
    norm_num at this;/-> this : ∑ i, t * G (x i) ^ 2 ≤ 11 / 10000000 -/ linarith
  let m (x:X):=√(1-∑ i,t*G (x i)^2)
  have sm:Sm m:=ContDiff.sqrt (by fun_prop) fun x=>by linarith [lo x]
  have m2 (x):m x^2=1-∑ i,t*G (x i)^2:=Real.sq_sqrt (by linarith [lo x])
  have q:=qp (h.mul sm) (fun i j a b x=>by simp only [m,p i j a b x,Function.comp_apply,Equiv.sum_comp (Equiv.swap i j) fun i=>t*G (x i)^2,mul_neg])
  --> q : 0 ≤ Q fun x => m x * f x
  have z (i j k x) (n:j≠i):D (fun x=>G (x j)) (ev i k) x=0:=dl (sg j) (by simpa [ev,n] using hasDerivAt_const (0:ℝ) (G (x j)))
  have d (i k x):m x*D m (ev i k) x= -t*G (x i)*D (fun x=>G (x i)) (ev i k) x:=by
    have u:=((df sm x).hasFDerivAt.pow 2).fun_add (HasFDerivAt.fun_sum (u:=.univ) fun j _=>((df (sg j) x).hasFDerivAt.pow 2).const_mul t)
    --> u : HasFDerivAt (fun i => m i ^ 2 + ∑ i_1, t * G (i i_1) ^ 2) ((2 • m x ^ (2 - 1)) • fderiv ℝ m x + ∑ i, t • (2 • G (x i) ^ (2 - 1)) • fderiv ℝ (fun x => G (x i)) x) x
    simp only [m2,sub_add_cancel] at u
    --> u : HasFDerivAt (fun i => 1) … x
    have:=congrArg (· (ev i k)) (u.unique (hasFDerivAt_const 1 x))
    --> this : ((2 • m x ^ (2 - 1)) • fderiv ℝ m x + ∑ i, t • (2 • G (x i) ^ (2 - 1)) • fderiv ℝ (fun x => G (x i)) x) (ev i k) = 0 (ev i k)
    unfold D at *
    --> z : ∀ (i j : Fin 11) (k : Fin 3) (x : X), j ≠ i → (fderiv ℝ (fun x => G (x j)) x) (ev i k) = 0
    --> ⊢ m x * (fderiv ℝ m x) (ev i k) = -t * G (x i) * (fderiv ℝ (fun x => G (x i)) x) (ev i k)
    simp [Fin.sum_univ_succAbove _ i,z] at this
    --> this : 2 * m x * (fderiv ℝ m x) (ev i k) + t * (2 * G (x i) * (fderiv ℝ (fun x => G (x i)) x) (ev i k)) = 0
    linarith
  have k (i k x):D (fun x=>m x*f x) (ev i k) x^2+t*∑ j,D (fun x=>G (x j)*f x) (ev i k) x^2≤ D f (ev i k) x^2+1.000005*t*f x^2*D (fun x=>G (x i)) (ev i k) x^2:=by
    have a:=m2 x
    --> a : m x ^ 2 = 1 - ∑ i, t * G (x i) ^ 2
    have l:=(lo x).trans_eq a.symm
    --> l : 1 / 2 ≤ m x ^ 2
    have e:=d i k x
    --> e : m x * D m (ev i k) x = -t * G (x i) * D (fun x => G (x i)) (ev i k) x
    rw [←Finset.mul_sum,Fin.sum_univ_succAbove _ i] at a
    --> a : m x ^ 2 = 1 - t * (G (x i) ^ 2 + ∑ i_1, G (x (i.succAbove i_1)) ^ 2)
    simp only [dm sm h.1,dm (sg _) h.1,Fin.sum_univ_succAbove _ i,z i _ k x (Fin.succAbove_ne _ _),mul_zero,add_zero,mul_pow,←Finset.sum_mul]
    --> ⊢ (m x * D f (ev i k) x + f x * D m (ev i k) x) ^ 2 + t * ((G (x i) * D f (ev i k) x + f x * D (fun x => G (x i)) (ev i k) x) ^ 2 + (∑ i_1, G (x (i.succAbove i_1)) ^ 2) * D f (ev i k) x ^ 2) ≤ …
    generalize D m _ x=u at e ⊢;generalize D (fun x=>G (x i)) _ x=v at e ⊢;generalize D f _ x=w
    --> u v : ℝ;  e : m x * u = -t * G (x i) * v;  w : ℝ
    --> ⊢ (m x * w + f x * u) ^ 2 + t * ((G (x i) * w + f x * v) ^ 2 + … * w ^ 2) ≤ w ^ 2 + 1.000005 * t * f x ^ 2 * v ^ 2
    have:u^2≤0.000005*t*v^2:=by
      have n:0≤ t*v^2:=by positivity
      nlinarith only [congrArg (·^2) e,mul_le_mul_of_nonneg_right l (sq_nonneg u),mul_le_mul_of_nonneg_right (b (x i)) n,n]
    linear_combination w^2*a+2*w*f x*e+f x^2*this
  have:=((h.mul sm).q.add ((his .univ fun i=>(h.mul (sg i)).q.sub ((hi (h.i2 (g:=K i fun x=>G (x i)) (continuous_finset_sum _ fun k _=>(dc (sg i) _).pow 2))).mul 0.5000025)).mul t)).le h.q (fun x=>by
    --> x : X
    --> ⊢ qq (fun x => m x * f x) x + t * ∑ i, (qq (fun x => G (x i) * f x) x - 0.5000025 * (K i (fun x => G (x i)) x * f x ^ 2)) ≤ qq f x
    have a (i):K i (fun x=>m x*f x) x+t*∑ j,K i (fun x=>G (x j)*f x) x≤ K i f x+1.000005*t*f x^2*K i (fun x=>G (x i)) x:=by
      simp only [K,Fin.sum_univ_three,Finset.sum_add_distrib];linarith [k i 0 x,k i 1 x,k i 2 x]
    have a:=Finset.sum_le_sum (s:=.univ) fun i _=>a i
    --> a : ∑ i, (K i (fun x => m x * f x) x + …) ≤ ∑ i, (K i f x + …)
    simp only [qq,en,mul_pow,m2,Finset.sum_add_distrib,Finset.sum_sub_distrib,←Finset.mul_sum,←Finset.sum_mul] at a ⊢
    --> a : ∑ x_1, K x_1 (fun x => m x * f x) x + t * ∑ i, ∑ j, K i (fun x => G (x j) * f x) x ≤ ∑ x_1, K x_1 f x + 1.000005 * t * f x ^ 2 * ∑ i, K i (fun x => G (x i)) x
    --> ⊢ (long)
    rw [Finset.sum_comm] at a;/-> a : ∑ x_1, K x_1 (fun x => m x * f x) x + t * ∑ y, ∑ x_1, K x_1 (fun x => G (x y) * f x) x ≤ …  ⊢ (long) -/ linarith)
  --> this : (Q fun x => m x * f x) + t * ∑ i, ((Q fun x => G (x i) * f x) - 0.5000025 * ∫ (x : X), K i (fun x => G (x i)) x * f x ^ 2) ≤ Q f
  linarith
end
noncomputable section
open Numerics
def es (c l:ℕ→ℝ) (s:ℝ) := ∑ i∈Finset.range 8,c i*Real.exp (l i*s)
def ed (c l:ℕ→ℝ) := es (fun i=>c i*l i) l
@[fun_prop] lemma ess (c l) : ContDiff ℝ (⊤:ℕ∞) (es c l) := by unfold es;/-> ⊢ ContDiff ℝ ↑⊤ fun s => ∑ i ∈ Finset.range 8, c i * Real.exp (l i * s) -/ fun_prop
lemma esd (c l s) : HasDerivAt (es c l) (ed c l s) s := by
  unfold ed es
  --> ⊢ HasDerivAt (fun s => ∑ i ∈ Finset.range 8, c i * Real.exp (l i * s)) (∑ i ∈ Finset.range 8, (fun i => c i * l i) i * Real.exp (l i * s)) s
  exact HasDerivAt.fun_sum fun i _=>((((hasDerivAt_id' s).const_mul (l i)).exp).const_mul (c i)).congr_deriv (by ring)
lemma mm (c:ℝ) {a r b:ℝ} (h:a≤ r) (k:r≤ b) : min (c*a) (c*b)≤ c*r ∧ c*r≤ max (c*a) (c*b) := by
  rcases le_total 0 c with p|p
  · exact ⟨min_le_of_left_le (by nlinarith),le_max_of_le_right (by nlinarith)⟩
  · exact ⟨min_le_of_right_le (by nlinarith),le_max_of_le_left (by nlinarith)⟩
lemma eb (c l:ℕ→ℝ) {a r b:ℝ} (h:a≤ r) (k:r≤ b) : (∑ i∈Finset.range 8,dn (c i) (l i) a b)≤ es c l r ∧ es c l r≤∑ i∈Finset.range 8,up (c i) (l i) a b := by
  have this (c l:ℝ):dn c l a b≤ c*Real.exp (l*r) ∧ c*Real.exp (l*r)≤ up c l a b:=by
    unfold dn up
    --> ⊢ min (c * Real.exp (l * a)) (c * Real.exp (l * b)) ≤ c * Real.exp (l * r) ∧ c * Real.exp (l * r) ≤ max (c * Real.exp (l * a)) (c * Real.exp (l * b))
    rcases le_total 0 l with p|p
    --> p : 0 ≤ l
    · apply mm <;> gcongr
    --> p : l ≤ 0
    · rw [min_comm,max_comm];/-> ⊢ min (c * Real.exp (l * b)) (c * Real.exp (l * a)) ≤ c * Real.exp (l * r) ∧ c * Real.exp (l * r) ≤ max (c * Real.exp (l * b)) (c * Real.exp (l * a)) -/ apply mm <;> apply Real.exp_le_exp.2 <;> nlinarith
  exact ⟨Finset.sum_le_sum fun _ _=>(this _ _).1,Finset.sum_le_sum fun _ _=>(this _ _).2⟩
def G (s:ℝ) := Real.exp (es ca la s)*expNegInvGlue (tt s)
def G' (s:ℝ) := Real.exp (es ca la s)*(expNegInvGlue (tt s)/tt s^2)*(ed ca la s*tt s^2-1/11.1)
lemma Gd (s) : HasDerivAt G (G' s) s := by
  have a:=expNegInvGlue.hasDerivAt_polynomial_eval_inv_mul 1 (tt s)
  --> a : HasDerivAt (fun x => Polynomial.eval x⁻¹ 1 * expNegInvGlue x) (Polynomial.eval (tt s)⁻¹ (Polynomial.X ^ 2 * (1 - Polynomial.derivative 1)) * expNegInvGlue (tt s)) (tt s)
  simp at a
  --> a : HasDerivAt (fun x => expNegInvGlue x) ((tt s ^ 2)⁻¹ * expNegInvGlue (tt s)) (tt s)
  have b:HasDerivAt tt (-1/11.1) s:=((hasDerivAt_id' s).const_sub _).div_const _
  refine ((esd ca la s).exp.mul (a.comp s b)).congr_deriv ?_
  --> ⊢ Real.exp (es ca la s) * ed ca la s * ((fun x => expNegInvGlue x) ∘ tt) s + Real.exp (es ca la s) * ((tt s ^ 2)⁻¹ * expNegInvGlue (tt s) * (-1 / 11.1)) = G' s
  by_cases z:tt s=0
  --> z : tt s = 0
  · simp [G',z]
  --> z : ¬tt s = 0
  · simp only [G',Function.comp];field_simp;/-> ⊢ expNegInvGlue (tt s) * (ed ca la s * tt s ^ 2 * 11.1 + -1) = expNegInvGlue (tt s) * (ed ca la s * tt s ^ 2 * 11.1 - 1) -/ ring
@[fun_prop] lemma Gs : ContDiff ℝ (⊤:ℕ∞) G := (ess _ _).exp.mul (expNegInvGlue.contDiff.comp (by unfold tt;/-> ⊢ ContDiff ℝ ↑⊤ fun s => (5.5225 - s) / 11.1 -/ fun_prop))
lemma Gz {s:ℝ} (h:5.5225≤ s) : G s=0 ∧ G' s=0 := by
  simp [G,G',expNegInvGlue.zero_of_nonpos (show tt s≤0 by norm_num only [tt];/-> ⊢ (2209 / 400 - s) / (111 / 10) ≤ 0 -/ linarith)]
lemma gl {t:ℝ} (h:0< t) : expNegInvGlue t=Real.exp (-(1/t)) := by simp [expNegInvGlue,h.not_ge]
lemma gm {t u:ℝ} (h:0< t) (k:t≤ u) (l:u≤1/2) : Real.exp (-(1/t))/t^2≤ Real.exp (-(1/u))/u^2 := by
  have p:=h.trans_le k
  --> p : 0 < u
  have a:u/t≤ Real.exp ((1/t-1/u)/2):=le_trans (by field_simp;nlinarith) (Real.add_one_le_exp _)
  calc _=Real.exp (-(1/t))*(u/t)^2/u^2:=by field_simp
    _≤ Real.exp (-(1/t))*Real.exp ((1/t-1/u)/2)^2/u^2:=by gcongr
    _=_:=by rw [sq,←Real.exp_add,←Real.exp_add];congr 2;/-> ⊢ -(1 / t) + ((1 / t - 1 / u) / 2 + (1 / t - 1 / u) / 2) = -(1 / u) -/ ring
def ur (r:ℝ) := (1-G (r^2)^2/8)/r^2+2.00001*r^2*G' (r^2)^2-PP (es cb lb) (ed cb lb) (r^2)/2*G (r^2)^2
lemma r0 (i) : 0≤ rr i := by unfold rr;positivity
lemma r1 (i) : rr (i+1)=rr i+0.000235 := by simp [rr,mul_add]
lemma rle {i j} (h:i≤ j) : rr i≤0.000235*j := by unfold rr;/-> ⊢ 235e-6 * ↑i ≤ 235e-6 * ↑j -/ gcongr
lemma cell (F:Facts) {i r} (n:i<10000) (p:0< r) (a:rr i≤ r) (b:r< rr (i+1)) : wl i≤ G (r^2)^2 ∧ G (r^2)^2≤ wu i ∧
    ur r+G (r^2)^2/r≤ sing i+2.00001*rr (i+1)^2*du (rr i) (rr (i+1))^2+max (pu (rr i) (rr (i+1))*wl i) (pu (rr i) (rr (i+1))*wu i) := by
  have a0:=r0 i
  --> a0 : 0 ≤ rr i
  have b1:rr (i+1)≤2.35:=(rle n).trans (by norm_num)
  have A:rr i^2≤ r^2:=by gcongr
  have B:r^2≤ rr (i+1)^2:=by gcongr
  have t0:0< tt (r^2):=by norm_num only [tt];/-> ⊢ 0 < (2209 / 400 - r ^ 2) / (111 / 10) -/ nlinarith
  have t1:tt (r^2)≤ tt (rr i^2):=by norm_num only [tt];/-> ⊢ (2209 / 400 - r ^ 2) / (111 / 10) ≤ (2209 / 400 - rr i ^ 2) / (111 / 10) -/ linarith
  have t2:tt (rr (i+1)^2)≤ tt (r^2):=by norm_num only [tt];/-> ⊢ (2209 / 400 - rr (i + 1) ^ 2) / (111 / 10) ≤ (2209 / 400 - r ^ 2) / (111 / 10) -/ linarith
  have t3:0≤ tt (rr (i+1)^2):=by norm_num only [tt];/-> ⊢ 0 ≤ (2209 / 400 - rr (i + 1) ^ 2) / (111 / 10) -/ nlinarith
  obtain ⟨e1,e2⟩:dna _ _≤_ ∧ _≤ upa _ _:=eb ca la A B
  --> e1 : dna (rr i) (rr (i + 1)) ≤ es ca la (r ^ 2);  e2 : es ca la (r ^ 2) ≤ upa (rr i) (rr (i + 1))
  obtain ⟨d1,d2⟩:dnda _ _≤ ed ca la (r^2) ∧ ed ca la (r^2)≤ upda _ _:=eb _ la A B
  --> d1 : dnda (rr i) (rr (i + 1)) ≤ ed ca la (r ^ 2);  d2 : ed ca la (r ^ 2) ≤ upda (rr i) (rr (i + 1))
  have w1:wl i≤ G (r^2)^2:=by
    unfold wl;split_ifs with m
    --> m : i < 9999
    --> ⊢ (Real.exp (dna (rr i) (rr (i + 1))) * Real.exp (-(1 / tt (rr (i + 1) ^ 2)))) ^ 2 ≤ G (r ^ 2) ^ 2
    · have:=rle (show i+1≤9999 from m)
      --> this : rr (i + 1) ≤ 235e-6 * ↑9999
      have:0< tt (rr (i+1)^2):=by norm_num at this;norm_num only [tt];/-> this : rr (i + 1) ≤ 469953 / 200000  ⊢ 0 < (2209 / 400 - rr (i + 1) ^ 2) / (111 / 10) -/ nlinarith
      rw [G,gl t0];/-> ⊢ … ≤ (Real.exp (es ca la (r ^ 2)) * Real.exp (-(1 / tt (r ^ 2)))) ^ 2 -/ gcongr
    --> m : ¬i < 9999  ⊢ 0 ≤ G (r ^ 2) ^ 2
    · positivity
  have w2:G (r^2)^2≤ wu i:=by rw [wu,G,gl t0];/-> ⊢ (Real.exp (es ca la (r ^ 2)) * Real.exp (-(1 / tt (r ^ 2)))) ^ 2 ≤ (Real.exp (upa (rr i) (rr (i + 1))) * Real.exp (-(1 / tt (rr i ^ 2)))) ^ 2 -/ gcongr
  refine ⟨w1,w2,?_⟩
  --> ⊢ ur r + G (r ^ 2) ^ 2 / r ≤ sing i + 2.00001 * rr (i + 1) ^ 2 * du (rr i) (rr (i + 1)) ^ 2 + max (pu (rr i) (rr (i + 1)) * wl i) (pu (rr i) (rr (i + 1)) * wu i)
  have d:|G' (r^2)|≤ du (rr i) (rr (i+1)):=by
    rw [G',gl t0,abs_mul,abs_of_nonneg (by positivity),du]
    refine mul_le_mul (mul_le_mul (by gcongr) (gm t0 t1 (by norm_num only [tt];nlinarith only [sq_nonneg (rr i)])) (by positivity) (by positivity)) ?_ (by positivity) (by positivity)
    --> ⊢ |ed ca la (r ^ 2) * tt (r ^ 2) ^ 2 - 1 / 11.1| ≤ |dnda (rr i) (rr (i + 1)) * tt (rr (i + 1) ^ 2) ^ 2 - 1 / 11.1| + (upda (rr i) (rr (i + 1)) - dnda (rr i) (rr (i + 1))) * tt (rr i ^ 2) ^ 2 + |dnda (rr i) (rr (i + 1))| * (tt (rr i ^ 2) ^ 2 - tt (rr (i + 1) ^ 2) ^ 2)
    have u:=pow_le_pow_left₀ t0.le t1 2
    --> u : tt (r ^ 2) ^ 2 ≤ tt (rr i ^ 2) ^ 2
    have v:=pow_le_pow_left₀ t3 t2 2
    --> v : tt (rr (i + 1) ^ 2) ^ 2 ≤ tt (r ^ 2) ^ 2
    generalize dnda _ _=l at d1 ⊢
    --> l : ℝ;  d1 : l ≤ ed ca la (r ^ 2)
    --> ⊢ … ≤ |l * tt (rr (i + 1) ^ 2) ^ 2 - 1 / 11.1| + (upda (rr i) (rr (i + 1)) - l) * tt (rr i ^ 2) ^ 2 + |l| * …
    rw [show ed ca la (r^2)*tt (r^2)^2-1/11.1=(l*tt (rr (i+1)^2)^2-1/11.1)+(ed ca la (r^2)-l)*tt (r^2)^2+l*(tt (r^2)^2-tt (rr (i+1)^2)^2) by ring]
    --> ⊢ |… + (ed ca la (r ^ 2) - l) * tt (r ^ 2) ^ 2 + l * (tt (r ^ 2) ^ 2 - tt (rr (i + 1) ^ 2) ^ 2)| ≤ |l * tt (rr (i + 1) ^ 2) ^ 2 - 1 / 11.1| + … + …
    refine (abs_add_three _ _ _).trans ?_
    --> ⊢ … + |(ed ca la (r ^ 2) - l) * tt (r ^ 2) ^ 2| + |l * (tt (r ^ 2) ^ 2 - tt (rr (i + 1) ^ 2) ^ 2)| ≤ |l * tt (rr (i + 1) ^ 2) ^ 2 - 1 / 11.1| + … + …
    rw [abs_mul,abs_mul,abs_sq,abs_of_nonneg (sub_nonneg.2 d1),abs_of_nonneg (sub_nonneg.2 v)]
    --> ⊢ … + … + |l| * … ≤ …
    gcongr;/-> ⊢ 0 ≤ upda (rr i) (rr (i + 1)) - l -/ linarith
  have d':r^2*G' (r^2)^2≤ rr (i+1)^2*du (rr i) (rr (i+1))^2:=by rw [←sq_abs (G' _)];/-> ⊢ r ^ 2 * |G' (r ^ 2)| ^ 2 ≤ rr (i + 1) ^ 2 * du (rr i) (rr (i + 1)) ^ 2 -/ gcongr
  have s:(1-G (r^2)^2/8)/r^2+G (r^2)^2/r≤ sing i:=by
    trans sg i/r^2
    --> ⊢ (1 - G (r ^ 2) ^ 2 / 8) / r ^ 2 + G (r ^ 2) ^ 2 / r ≤ sg i / r ^ 2
    · have:=mul_le_mul w2 b.le p.le ((sq_nonneg _).trans w2)
      --> this : G (r ^ 2) ^ 2 * r ≤ wu i * rr (i + 1)
      unfold sg;field_simp;/-> ⊢ 8 - G (r ^ 2) ^ 2 + r * G (r ^ 2) ^ 2 * 8 ≤ 8 - wl i + 8 * wu i * rr (i + 1) -/ linarith
    --> ⊢ sg i / r ^ 2 ≤ sing i
    have u:(rr (i+1)^2)⁻¹≤(r^2)⁻¹:=by gcongr
    unfold sing;split_ifs with z
    --> z : i = 0  ⊢ sg i / r ^ 2 ≤ sg i / rr (i + 1) ^ 2
    · exact mul_le_mul_of_nonpos_left u (z ▸ F.2.1)
    --> z : ¬i = 0  ⊢ sg i / r ^ 2 ≤ max (sg i / rr (i + 1) ^ 2) (sg i / rr i ^ 2)
    · have:0< rr i:=by unfold rr;/-> ⊢ 0 < 235e-6 * ↑i -/ positivity
      exact (mm (sg i) u (show (r^2)⁻¹≤(rr i^2)⁻¹ by gcongr)).2
  have q:-PP (es cb lb) (ed cb lb) (r^2)/2≤ pu (rr i) (rr (i+1)):=by
    obtain ⟨u,v⟩:dnb _ _≤_ ∧ _≤ upb _ _:=eb cb lb A B
    --> u : dnb (rr i) (rr (i + 1)) ≤ es cb lb (r ^ 2);  v : es cb lb (r ^ 2) ≤ upb (rr i) (rr (i + 1))
    have w:dndb _ _≤ ed cb lb (r^2):=(eb _ lb A B).1
    --> w : dndb (rr i) (rr (i + 1)) ≤ ed cb lb (r ^ 2)
    have:0≤ es cb lb (r^2):=Finset.sum_nonneg fun i m=>mul_nonneg (F.1 i (Finset.mem_range.1 m)) (by positivity)
    have:r^2*es cb lb (r^2)^2≤ rr (i+1)^2*upb (rr i) (rr (i+1))^2:=by gcongr
    unfold PP pu
    --> ⊢ -(2 * es cb lb (r ^ 2) + 2 * r ^ 2 * ed cb lb (r ^ 2) - r ^ 2 * es cb lb (r ^ 2) ^ 2) / 2 ≤ -dnb (rr i) (rr (i + 1)) + max (-dndb (rr i) (rr (i + 1)) * rr i ^ 2) (-dndb (rr i) (rr (i + 1)) * rr (i + 1) ^ 2) + rr (i + 1) ^ 2 * upb (rr i) (rr (i + 1)) ^ 2 / 2
    linarith [(mm (-dndb (rr i) (rr (i+1))) A B).2,mul_le_mul_of_nonneg_right w (sq_nonneg r)]
  unfold ur
  --> ⊢ (1 - G (r ^ 2) ^ 2 / 8) / r ^ 2 + 2.00001 * r ^ 2 * G' (r ^ 2) ^ 2 - PP (es cb lb) (ed cb lb) (r ^ 2) / 2 * G (r ^ 2) ^ 2 + G (r ^ 2) ^ 2 / r ≤ …
  linarith [mul_le_mul_of_nonneg_right q (sq_nonneg (G (r^2))),(mm (pu (rr i) (rr (i+1))) w1 w2).2]
def dot (a b:Space) := a 0*b 0+a 1*b 1+a 2*b 2
lemma cs (a b) : |dot a b|≤‖a‖*‖b‖ := by
  simpa [dot,PiLp.inner_apply,Fin.sum_univ_three,mul_comm] using abs_real_inner_le_norm a b
lemma chord (n P:Space) (h:‖n‖=1) {r b:ℝ} (d:ℝ) (e:‖P‖^2=d) (p:0≤ r) (l:r≤ b) (u:b≤ r+0.000235) (v:b^2< d) : 1/‖r•n-P‖≤ v0 d b+v1 d b*dot n P := by
  subst e
  --> v : b ^ 2 < ‖P‖ ^ 2  ⊢ 1 / ‖r • n - P‖ ≤ v0 (‖P‖ ^ 2) b + v1 (‖P‖ ^ 2) b * dot n P
  have bd:b<‖P‖:=by nlinarith [norm_nonneg P]
  have dp:0<‖P‖:=by linarith
  obtain ⟨c,hc⟩:∃ c,dot n P=‖P‖*c:=⟨dot n P/‖P‖,by field_simp⟩
  have a:=abs_le.1 (cs n P)
  --> a : -(‖n‖ * ‖P‖) ≤ dot n P ∧ dot n P ≤ ‖n‖ * ‖P‖
  have s:‖r•n-P‖^2=r^2*‖n‖^2+‖P‖^2-2*r*dot n P:=by simp [ns,dot];/-> ⊢ (r * n.ofLp 0 - P.ofLp 0) ^ 2 + (r * n.ofLp 1 - P.ofLp 1) ^ 2 + (r * n.ofLp 2 - P.ofLp 2) ^ 2 = r ^ 2 * (n.ofLp 0 ^ 2 + n.ofLp 1 ^ 2 + n.ofLp 2 ^ 2) + (P.ofLp 0 ^ 2 + P.ofLp 1 ^ 2 + P.ofLp 2 ^ 2) - 2 * r * (n.ofLp 0 * P.ofLp 0 + n.ofLp 1 * P.ofLp 1 + n.ofLp 2 * P.ofLp 2) -/ ring
  rw [h,hc] at a s
  --> a : -(1 * ‖P‖) ≤ ‖P‖ * c ∧ ‖P‖ * c ≤ 1 * ‖P‖
  --> s : ‖r • n - P‖ ^ 2 = r ^ 2 * 1 ^ 2 + ‖P‖ ^ 2 - 2 * r * (‖P‖ * c)
  have c1:-1≤ c:=by nlinarith [a.1]
  have x:=norm_sub_le (r•n) P
  --> x : ‖r • n - P‖ ≤ ‖r • n‖ + ‖P‖
  have y:=norm_sub_norm_le P (r•n)
  --> y : ‖P‖ - ‖r • n‖ ≤ ‖P - r • n‖
  rw [norm_sub_rev] at y
  --> y : ‖P‖ - ‖r • n‖ ≤ ‖r • n - P‖
  rw [norm_smul,h,Real.norm_of_nonneg p] at x y
  --> x : ‖r • n - P‖ ≤ r * 1 + ‖P‖;  y : ‖P‖ - r * 1 ≤ ‖r • n - P‖
  rw [v0,v1,Real.sqrt_sq dp.le,hc]
  --> ⊢ 1 / ‖r • n - P‖ ≤ (‖P‖ + 235e-6) / (‖P‖ ^ 2 - b ^ 2) + b / ‖P‖ / (‖P‖ ^ 2 - b ^ 2) * (‖P‖ * c)
  generalize ‖r•n-P‖=q at *;generalize ‖P‖=d at *
  --> q : ℝ;  v : b ^ 2 < d ^ 2;  bd : b < d;  dp : 0 < d;  hc : dot n P = d * c
  --> a : -(1 * d) ≤ d * c ∧ d * c ≤ 1 * d;  s : q ^ 2 = r ^ 2 * 1 ^ 2 + d ^ 2 - 2 * r * (d * c)
  --> x : q ≤ r * 1 + d;  y : d - r * 1 ≤ q
  --> ⊢ 1 / q ≤ (d + 235e-6) / (d ^ 2 - b ^ 2) + b / d / (d ^ 2 - b ^ 2) * (d * c)
  have qp:0< q:=by linarith
  have k:0≤(q-d+r)*(d+r-q)*(q+2*d):=by apply mul_nonneg (mul_nonneg _ _) <;> linarith
  have k:d^2-r^2≤ q*(d+r*c):=le_of_mul_le_mul_left (by linear_combination k/2-q/2*s) dp
  have w:0< d^2-b^2:=by linarith
  trans (d+0.000235+b*c)/(d^2-b^2)
  --> ⊢ 1 / q ≤ (d + 235e-6 + b * c) / (d ^ 2 - b ^ 2)
  · rw [div_le_div_iff₀ qp w]
    --> ⊢ 1 * (d ^ 2 - b ^ 2) ≤ (d + 235e-6 + b * c) * q
    have:r*c≤0.000235+b*c:=by nlinarith only [c1,l,u]
    nlinarith only [k,this,qp,pow_le_pow_left₀ p l 2]
  --> ⊢ (d + 235e-6 + b * c) / (d ^ 2 - b ^ 2) ≤ (d + 235e-6) / (d ^ 2 - b ^ 2) + b / d / (d ^ 2 - b ^ 2) * (d * c)
  · apply le_of_eq;/-> ⊢ (d + 235e-6 + b * c) / (d ^ 2 - b ^ 2) = (d + 235e-6) / (d ^ 2 - b ^ 2) + b / d / (d ^ 2 - b ^ 2) * (d * c) -/ field_simp
def H : Space := !₂[-0.541,0.087,1.955]
def E : Space := !₂[ee 0,ee 1,ee 2]
lemma vb (n:Space) (h:‖n‖=1) {r b:ℝ} (p:0≤ r) (l:r≤ b) (u:b≤ r+0.000235) (v:b≤2.35) : vn (r•n+H)≤1/r+(vs b+dot n !₂[vm b 0,vm b 1,vm b 2]) ∧ 1/r≤ vn (r•n+H) := by
  have k (P:Space) (d:ℝ) (e:‖P-H‖^2=d∧5.53< d):=chord n (P-H) h d e.1 p l u (by nlinarith [e.2])
  --> k : ∀ (P : Space) (d : ℝ), ‖P - H‖ ^ 2 = d ∧ 5.53 < d → 1 / ‖r • n - (P - H)‖ ≤ v0 d b + v1 d b * dot n (P - H)
  have a:=k !₂[-0.135,-1.175,0] 5.579505 (by simp [ns,H];/-> ⊢ (-0.135 + 0.541) ^ 2 + (-1.175 - 87e-3) ^ 2 + 1.955 ^ 2 = 5.579505 ∧ 5.53 < 5.579505 -/ norm_num)
  --> a : 1 / ‖r • n - (!₂[-0.135, -1.175, 0] - H)‖ ≤ v0 5.579505 b + v1 5.579505 b * dot n (!₂[-0.135, -1.175, 0] - H)
  have b:=k !₂[0.226,2.221,0] 8.96427 (by simp [ns,H];/-> ⊢ (0.226 + 0.541) ^ 2 + (2.221 - 87e-3) ^ 2 + 1.955 ^ 2 = 8.96427 ∧ 5.53 < 8.96427 -/ norm_num)
  --> l : r ≤ b✝;  u : b✝ ≤ r + 235e-6;  v : b✝ ≤ 2.35
  --> k : ∀ (P : Space) (d : ℝ), ‖P - H‖ ^ 2 = d ∧ 5.53 < d → 1 / ‖r • n - (P - H)‖ ≤ v0 d b✝ + v1 d b✝ * dot n (P - H)
  --> a : … ≤ v0 5.579505 b✝ + v1 5.579505 b✝ * dot n (!₂[-0.135, -1.175, 0] - H)
  --> b : 1 / ‖r • n - (!₂[0.226, 2.221, 0] - H)‖ ≤ v0 8.96427 b✝ + v1 8.96427 b✝ * dot n (!₂[0.226, 2.221, 0] - H)
  --> ⊢ vn (r • n + H) ≤ 1 / r + (vs b✝ + dot n !₂[vm b✝ 0, vm b✝ 1, vm b✝ 2]) ∧ 1 / r ≤ vn (r • n + H)
  have c:=k !₂[-0.541,0.087,-1.955] 15.2881 (by simp [ns,H];/-> ⊢ (-1.955 - 1.955) ^ 2 = 15.2881 ∧ 5.53 < 15.2881 -/ norm_num)
  --> c : 1 / ‖r • n - (!₂[-0.541, 87e-3, -1.955] - H)‖ ≤ v0 15.2881 b✝ + v1 15.2881 b✝ * dot n (!₂[-0.541, 87e-3, -1.955] - H)
  have d:=k !₂[0.852,-3.178,0] 16.422699 (by simp [ns,H];/-> ⊢ (0.852 + 0.541) ^ 2 + (-3.178 - 87e-3) ^ 2 + 1.955 ^ 2 = 16.422699 ∧ 5.53 < 16.422699 -/ norm_num)
  --> d : 1 / ‖r • n - (!₂[0.852, -3.178, 0] - H)‖ ≤ v0 16.422699 b✝ + v1 16.422699 b✝ * dot n (!₂[0.852, -3.178, 0] - H)
  simp only [sub_sub_eq_add_sub] at a b c d
  --> a : 1 / ‖r • n + H - !₂[-0.135, -1.175, 0]‖ ≤ v0 5.579505 b✝ + v1 5.579505 b✝ * dot n (!₂[-0.135, -1.175, 0] - H)
  --> b : 1 / ‖r • n + H - !₂[0.226, 2.221, 0]‖ ≤ v0 8.96427 b✝ + v1 8.96427 b✝ * dot n (!₂[0.226, 2.221, 0] - H)
  --> c : 1 / ‖r • n + H - !₂[-0.541, 87e-3, -1.955]‖ ≤ …
  --> d : 1 / ‖r • n + H - !₂[0.852, -3.178, 0]‖ ≤ v0 16.422699 b✝ + v1 16.422699 b✝ * dot n (!₂[0.852, -3.178, 0] - H)
  simp [vn,nuclei,H,norm_smul,h,abs_of_nonneg p,vs,vm,dot,div_eq_mul_inv] at a b c d ⊢
  --> a : ‖r • n + !₂[-0.541, 87e-3, 1.955] - !₂[-0.135, -1.175, 0]‖⁻¹ ≤ v0 5.579505 b✝ + v1 5.579505 b✝ * (n.ofLp 0 * (-0.135 + 0.541) + n.ofLp 1 * (-1.175 - 87e-3) + -(n.ofLp 2 * 1.955))
  --> b : ‖r • n + !₂[-0.541, 87e-3, 1.955] - !₂[0.226, 2.221, 0]‖⁻¹ ≤ v0 8.96427 b✝ + v1 8.96427 b✝ * (n.ofLp 0 * (0.226 + 0.541) + n.ofLp 1 * (2.221 - 87e-3) + -(n.ofLp 2 * 1.955))
  --> c : ‖r • n + !₂[-0.541, 87e-3, 1.955] - !₂[-0.541, 87e-3, -1.955]‖⁻¹ ≤ v0 15.2881 b✝ + v1 15.2881 b✝ * (n.ofLp 2 * (-1.955 - 1.955))
  --> d : ‖r • n + !₂[-0.541, 87e-3, 1.955] - !₂[0.852, -3.178, 0]‖⁻¹ ≤ v0 16.422699 b✝ + v1 16.422699 b✝ * (n.ofLp 0 * (0.852 + 0.541) + n.ofLp 1 * (-3.178 - 87e-3) + -(n.ofLp 2 * 1.955))
  --> ⊢ (long)
  constructor
  · linarith
  --> ⊢ r⁻¹ ≤ 5 * ‖r • n + !₂[-0.541, 87e-3, 1.955] - !₂[-0.135, -1.175, 0]‖⁻¹ + (4 * ‖r • n + !₂[-0.541, 87e-3, 1.955] - !₂[0.226, 2.221, 0]‖⁻¹ + (‖r • n + !₂[-0.541, 87e-3, 1.955] - !₂[-0.541, 87e-3, -1.955]‖⁻¹ + (r⁻¹ + ‖r • n + !₂[-0.541, 87e-3, 1.955] - !₂[0.852, -3.178, 0]‖⁻¹)))
  · rw [←sub_nonneg];ring_nf;/-> ⊢ 0 ≤ ‖r • n + !₂[-541 / 1000, 87 / 1000, 391 / 200] - !₂[-27 / 200, -47 / 40, 0]‖⁻¹ * 5 + ‖r • n + !₂[-541 / 1000, 87 / 1000, 391 / 200] - !₂[113 / 500, 2221 / 1000, 0]‖⁻¹ * 4 + ‖r • n + !₂[-541 / 1000, 87 / 1000, 391 / 200] - !₂[-541 / 1000, 87 / 1000, -391 / 200]‖⁻¹ + ‖r • n + !₂[-541 / 1000, 87 / 1000, 391 / 200] - !₂[213 / 250, -1589 / 500, 0]‖⁻¹ -/ positivity
lemma one (F:Facts) (n:Space) (h:‖n‖=1) {r} (p:0< r) : ∃ i<10001,(i<10000→ rr i≤ r∧r≤ rr (i+1)) ∧ wl i≤ G (r^2)^2 ∧ ur r+G (r^2)^2*vn (r•n+H)≤ oo i+2*(hh i*dot n E) := by
  by_cases o:2.35≤ r
  --> o : 2.35 ≤ r
  · have s:5.5225≤ r^2:=by nlinarith
    refine ⟨10000,by simp,by simp,by simp [wl,sq_nonneg],?_⟩
    --> ⊢ ur r + G (r ^ 2) ^ 2 * vn (r • n + H) ≤ oo 10000 + 2 * (hh 10000 * dot n E)
    simp [ur,Gz s,oo,F.2.2.1];field_simp;/-> ⊢ 1 ≤ r ^ 2 * 0.1811 -/ linarith
  --> o : ¬2.35 ≤ r
  obtain ⟨i,a,b⟩:∃ i,rr i≤ r∧r< rr (i+1):=⟨⌊r*(200000/47)⌋₊,by unfold rr;linarith [Nat.floor_le (show 0≤ r*(200000/47) by positivity)],by rw [r1,rr];/-> ⊢ r < 235e-6 * ↑⌊r * (200000 / 47)⌋₊ + 235e-6 -/ linarith [Nat.lt_floor_add_one (r*(200000/47))]⟩
  have m:i<10000:=by unfold rr at a;rify;/-> a : 235e-6 * ↑i ≤ r  ⊢ ↑i < 10000 -/ linarith
  obtain ⟨u,v,w⟩:=cell F m p a b
  --> u : wl i ≤ G (r ^ 2) ^ 2;  v : G (r ^ 2) ^ 2 ≤ wu i
  --> w : ur r + G (r ^ 2) ^ 2 / r ≤ sing i + 2.00001 * rr (i + 1) ^ 2 * du (rr i) (rr (i + 1)) ^ 2 + max (pu (rr i) (rr (i + 1)) * wl i) (pu (rr i) (rr (i + 1)) * wu i)
  refine ⟨i,by omega,fun _=>⟨a,b.le⟩,u,?_⟩
  --> ⊢ ur r + G (r ^ 2) ^ 2 * vn (r • n + H) ≤ oo i + 2 * (hh i * dot n E)
  obtain ⟨x,y⟩:=vb n h p.le b.le (by linarith [r1 i]) ((rle m).trans (by norm_num))
  --> x : vn (r • n + H) ≤ 1 / r + (vs (rr (i + 1)) + dot n !₂[vm (rr (i + 1)) 0, vm (rr (i + 1)) 1, vm (rr (i + 1)) 2])
  --> y : 1 / r ≤ vn (r • n + H)
  have x1:=mul_le_mul_of_nonneg_left x (sq_nonneg (G (r^2)))
  --> x1 : G (r ^ 2) ^ 2 * vn (r • n + H) ≤ G (r ^ 2) ^ 2 * (1 / r + (vs (rr (i + 1)) + dot n !₂[vm (rr (i + 1)) 0, vm (rr (i + 1)) 1, vm (rr (i + 1)) 2]))
  have x2:=mul_le_mul_of_nonneg_right v ((le_add_iff_nonneg_right _).1 (y.trans x))
  --> x2 : G (r ^ 2) ^ 2 * (vs (rr (i + 1)) + dot n !₂[vm (rr (i + 1)) 0, vm (rr (i + 1)) 1, vm (rr (i + 1)) 2]) ≤ wu i * (vs (rr (i + 1)) + dot n !₂[vm (rr (i + 1)) 0, vm (rr (i + 1)) 1, vm (rr (i + 1)) 2])
  let z (k):=wu i*vm (rr (i+1)) k-2*hh i*ee k
  have c:dot n !₂[z 0,z 1,z 2]≤√(0.00000001+∑ k∈Finset.range 3,z k^2):=((le_abs_self _).trans (cs _ _)).trans (by
    --> ⊢ ‖n‖ * ‖!₂[z 0, z 1, z 2]‖ ≤ √(1e-8 + ∑ k ∈ Finset.range 3, z k ^ 2)
    rw [h,one_mul];apply Real.le_sqrt_of_sq_le;simp [ns,Finset.sum_range_succ];/-> ⊢ 0 ≤ 1e-8 -/ norm_num)
  rw [oo,if_pos m]
  --> ⊢ … ≤ sing i + 2.00001 * rr (i + 1) ^ 2 * du (rr i) (rr (i + 1)) ^ 2 + max (pu (rr i) (rr (i + 1)) * wl i) (pu (rr i) (rr (i + 1)) * wu i) + wu i * vs (rr (i + 1)) + √(1e-8 + ∑ k ∈ Finset.range 3, (wu i * vm (rr (i + 1)) k - 2 * hh i * ee k) ^ 2) + 2 * (hh i * dot n E)
  simp [dot,z,E] at c x1 x2 ⊢
  --> x2 : G (r ^ 2) ^ 2 * (vs (rr (i + 1)) + (n.ofLp 0 * vm (rr (i + 1)) 0 + n.ofLp 1 * vm (rr (i + 1)) 1 + n.ofLp 2 * vm (rr (i + 1)) 2)) ≤ wu i * (vs (rr (i + 1)) + (n.ofLp 0 * vm (rr (i + 1)) 0 + n.ofLp 1 * vm (rr (i + 1)) 1 + n.ofLp 2 * vm (rr (i + 1)) 2))
  --> c : n.ofLp 0 * (wu i * vm (rr (i + 1)) 0 - 2 * hh i * ee 0) + n.ofLp 1 * (wu i * vm (rr (i + 1)) 1 - 2 * hh i * ee 1) + n.ofLp 2 * (wu i * vm (rr (i + 1)) 2 - 2 * hh i * ee 2) ≤ √(1e-8 + ∑ x ∈ Finset.range 3, (wu i * vm (rr (i + 1)) x - 2 * hh i * ee x) ^ 2)
  --> x1 : G (r ^ 2) ^ 2 * vn (r • n + H) ≤ G (r ^ 2) ^ 2 * (r⁻¹ + (vs (rr (i + 1)) + (n.ofLp 0 * vm (rr (i + 1)) 0 + n.ofLp 1 * vm (rr (i + 1)) 1 + n.ofLp 2 * vm (rr (i + 1)) 2)))
  --> ⊢ … ≤ … + 2 * (hh i * (n.ofLp 0 * ee 0 + n.ofLp 1 * ee 1 + n.ofLp 2 * ee 2))
  linear_combination w+x1+x2+c
lemma pair (i j) (n m:Space) (hn:‖n‖=1) (hm:‖m‖=1) {r s u v:ℝ} (a:i<10000→ rr i≤ r∧r≤ rr (i+1)) (b:j<10000→ rr j≤ s∧s≤ rr (j+1)) (hu:wl i≤ u) (hv:wl j≤ v) (p:0<‖r•n-s•m‖) :
    hh i*hh j*dot n m-(u+v)/2/‖r•n-s•m‖≤ pr i j (if i<10000∧j<10000 then |tg i j| else 0) := by
  have w:0≤(wl i+wl j)/2:=by unfold wl;/-> ⊢ 0 ≤ ((if i < 9999 then (Real.exp (dna (rr i) (rr (i + 1))) * Real.exp (-(1 / tt (rr (i + 1) ^ 2)))) ^ 2 else 0) + if j < 9999 then (Real.exp (dna (rr j) (rr (j + 1))) * Real.exp (-(1 / tt (rr (j + 1) ^ 2)))) ^ 2 else 0) / 2 -/ positivity
  have c:|dot n m|≤1:=by simpa [hn,hm] using cs n m
  have k (z:ℝ):z*dot n m≤|z|:=(le_abs_self _).trans (by rw [abs_mul];/-> z : ℝ  ⊢ |z| * |dot n m| ≤ |z| -/ exact mul_le_of_le_one_right (abs_nonneg _) c)
  have e:‖r•n-s•m‖^2=r^2*‖n‖^2+s^2*‖m‖^2-2*r*s*dot n m:=by simp [ns,dot];/-> ⊢ (r * n.ofLp 0 - s * m.ofLp 0) ^ 2 + (r * n.ofLp 1 - s * m.ofLp 1) ^ 2 + (r * n.ofLp 2 - s * m.ofLp 2) ^ 2 = r ^ 2 * (n.ofLp 0 ^ 2 + n.ofLp 1 ^ 2 + n.ofLp 2 ^ 2) + s ^ 2 * (m.ofLp 0 ^ 2 + m.ofLp 1 ^ 2 + m.ofLp 2 ^ 2) - 2 * r * s * (n.ofLp 0 * m.ofLp 0 + n.ofLp 1 * m.ofLp 1 + n.ofLp 2 * m.ofLp 2) -/ ring
  rw [hn,hm] at e
  --> e : ‖r • n - s • m‖ ^ 2 = r ^ 2 * 1 ^ 2 + s ^ 2 * 1 ^ 2 - 2 * r * s * dot n m
  generalize ‖r•n-s•m‖=d at *
  --> d : ℝ;  p : 0 < d;  e : d ^ 2 = r ^ 2 * 1 ^ 2 + s ^ 2 * 1 ^ 2 - 2 * r * s * dot n m
  --> ⊢ hh i * hh j * dot n m - (u + v) / 2 / d ≤ pr i j (if i < 10000 ∧ j < 10000 then |tg i j| else 0)
  trans hh i*hh j*dot n m-(wl i+wl j)/2/d
  --> ⊢ hh i * hh j * dot n m - (u + v) / 2 / d ≤ hh i * hh j * dot n m - (wl i + wl j) / 2 / d
  · gcongr
  --> ⊢ hh i * hh j * dot n m - (wl i + wl j) / 2 / d ≤ pr i j (if i < 10000 ∧ j < 10000 then |tg i j| else 0)
  split_ifs with z
  --> z : i < 10000 ∧ j < 10000  ⊢ hh i * hh j * dot n m - (wl i + wl j) / 2 / d ≤ pr i j |tg i j|
  · obtain ⟨a,a'⟩:=a z.1;obtain ⟨b,b'⟩:=b z.2
    --> a : rr i ≤ r;  a' : r ≤ rr (i + 1);  b : rr j ≤ s;  b' : s ≤ rr (j + 1)
    have tp:=abs_nonneg (tg i j);generalize |tg i j|=t at *
    --> t : ℝ;  tp : 0 ≤ t  ⊢ hh i * hh j * dot n m - (wl i + wl j) / 2 / d ≤ pr i j t
    have x:(r-s)^2≤(|rr i-rr j|+0.000235)^2:=by
      apply sq_le_sq' <;> linarith [r1 i,r1 j,le_abs_self (rr i-rr j),neg_abs_le (rr i-rr j)]
    have y:=mul_le_mul_of_nonneg_right (mul_le_mul a' b' ((r0 _).trans b) (r0 _)) (sub_nonneg.2 (abs_le.1 c).2)
    --> y : r * s * (1 - dot n m) ≤ rr (i + 1) * rr (j + 1) * (1 - dot n m)
    have q:1.5*t-t^3/2*d^2≤1/d:=by
      rw [le_div_iff₀ p];/-> ⊢ (1.5 * t - t ^ 3 / 2 * d ^ 2) * d ≤ 1 -/ linarith [show 0≤(t*d-1)^2*(t*d+2) by positivity]
    have l:=k (hh i*hh j-(wl i+wl j)/2*t^3*rr (i+1)*rr (j+1))
    --> l : (hh i * hh j - (wl i + wl j) / 2 * t ^ 3 * rr (i + 1) * rr (j + 1)) * dot n m ≤ |hh i * hh j - (wl i + wl j) / 2 * t ^ 3 * rr (i + 1) * rr (j + 1)|
    unfold pr;generalize (wl i+wl j)/2=W at *
    --> W : ℝ;  w : 0 ≤ W
    --> l : (hh i * hh j - W * t ^ 3 * rr (i + 1) * rr (j + 1)) * dot n m ≤ |hh i * hh j - W * t ^ 3 * rr (i + 1) * rr (j + 1)|
    --> ⊢ hh i * hh j * dot n m - W / d ≤ |hh i * hh j - W * t ^ 3 * rr (i + 1) * rr (j + 1)| - W * (1.5 * t - t ^ 3 / 2 * ((|rr i - rr j| + 235e-6) ^ 2 + 2 * rr (i + 1) * rr (j + 1)))
    linear_combination l+W*q+(W*t^3/2)*(x+2*y+e)
  --> z : ¬(i < 10000 ∧ j < 10000)  ⊢ hh i * hh j * dot n m - (wl i + wl j) / 2 / d ≤ pr i j 0
  · have:=(sub_le_self _ (div_nonneg w p.le)).trans (k (hh i*hh j))
    --> this : hh i * hh j * dot n m - (wl i + wl j) / 2 / d ≤ |hh i * hh j|
    simpa [pr] using this
def GG (y:Space) := G (‖y-H‖^2)
lemma point (F:Facts) (x:X) (h:∀ i,x i≠H) (d:∀ i j,i≠j→ x i≠x j) : ∑ i,(ur ‖x i-H‖-GG (x i)^2*U i x)≤48.523 := by
  have p (i):0<‖x i-H‖:=norm_pos_iff.2 (sub_ne_zero.2 (h i))
  have this (i):∃ n:Space,‖n‖=1∧‖x i-H‖•n=x i-H:=⟨‖x i-H‖⁻¹•(x i-H),by simp [norm_smul,(p i).ne'],by simp [smul_smul,(p i).ne']⟩
  choose n n1 ne using this
  --> n : Fin 11 → Space;  n1 : ∀ (i : Fin 11), ‖n i‖ = 1;  ne : ∀ (i : Fin 11), ‖x i - H‖ • n i = x i - H
  choose c c1 c2 c3 c4 using fun i=>one F (n i) (n1 i) (p i)
  --> c : Fin 11 → ℕ;  c1 : ∀ (i : Fin 11), c i < 10001
  --> c2 : ∀ (i : Fin 11), c i < 10000 → rr (c i) ≤ ‖x i - H‖ ∧ ‖x i - H‖ ≤ rr (c i + 1)
  --> c3 : ∀ (i : Fin 11), wl (c i) ≤ G (‖x i - H‖ ^ 2) ^ 2
  --> c4 : ∀ (i : Fin 11), ur ‖x i - H‖ + G (‖x i - H‖ ^ 2) ^ 2 * vn (‖x i - H‖ • n i + H) ≤ oo (c i) + 2 * (hh (c i) * dot (n i) E)
  let A (i j):=ff (c i)*ff (c j)+gg (c i)*gg (c j)+hh (c i)*hh (c j)*dot (n i) (n j)
  let W (i j):=GG (x i)^2*(1/‖x i-x j‖)
  have k (i j):ot (c i)/20+ot (c j)/20+A i j-W i j/2-W j i/2≤ cc 0+if i=j then 1.1*ot (c i)-oo (c i)-cc 0 else 0:=by
    split_ifs with e
    --> e : i = j
    --> ⊢ ot (c i) / 20 + ot (c j) / 20 + A i j - W i j / 2 - W j i / 2 ≤ cc 0 + (1.1 * ot (c i) - oo (c i) - cc 0)
    · subst e
      --> ⊢ ot (c i) / 20 + ot (c i) / 20 + A i i - W i i / 2 - W i i / 2 ≤ cc 0 + (1.1 * ot (c i) - oo (c i) - cc 0)
      have:dot (n i) (n i)=1:=by have:=ns (n i);rw [n1] at this;unfold dot;/-> this : 1 ^ 2 = (n i).ofLp 0 ^ 2 + (n i).ofLp 1 ^ 2 + (n i).ofLp 2 ^ 2  ⊢ (n i).ofLp 0 * (n i).ofLp 0 + (n i).ofLp 1 * (n i).ofLp 1 + (n i).ofLp 2 * (n i).ofLp 2 = 1 -/ linarith
      simp only [A,W,this,ot,sub_self,norm_zero,div_zero];/-> ⊢ (oo (c i) + ff (c i) ^ 2 + gg (c i) ^ 2 + hh (c i) ^ 2) / 20 + (oo (c i) + ff (c i) ^ 2 + gg (c i) ^ 2 + hh (c i) ^ 2) / 20 + (ff (c i) * ff (c i) + gg (c i) * gg (c i) + hh (c i) * hh (c i) * 1) - GG (x i) ^ 2 * 0 / 2 - GG (x i) ^ 2 * 0 / 2 ≤ cc 0 + (1.1 * (oo (c i) + ff (c i) ^ 2 + gg (c i) ^ 2 + hh (c i) ^ 2) - oo (c i) - cc 0) -/ linarith
    --> e : ¬i = j  ⊢ ot (c i) / 20 + ot (c j) / 20 + A i j - W i j / 2 - W j i / 2 ≤ cc 0 + 0
    have a:=pair _ _ _ _ (n1 i) (n1 j) (c2 i) (c2 j) (c3 i) (c3 j)
    --> a : 0 < ‖‖x i - H‖ • n i - ‖x j - H‖ • n j‖ → hh (c i) * hh (c j) * dot (n i) (n j) - (G (‖x i - H‖ ^ 2) ^ 2 + G (‖x j - H‖ ^ 2) ^ 2) / 2 / ‖‖x i - H‖ • n i - ‖x j - H‖ • n j‖ ≤ pr (c i) (c j) (if c i < 10000 ∧ c j < 10000 then |tg (c i) (c j)| else 0)
    simp only [ne,sub_sub_sub_cancel_right] at a
    --> a : 0 < ‖x i - x j‖ → … - … / ‖x i - x j‖ ≤ …
    have b:=F.2.2.2.1 _ (c1 i) _ (c1 j)
    --> b : pp (c i) (c j) ≤ cc 0
    simp only [pp,A,W,GG,norm_sub_rev (x j) (x i)] at b ⊢
    --> b : (ot (c i) + ot (c j)) / 20 + ff (c i) * ff (c j) + gg (c i) * gg (c j) + pr (c i) (c j) (if c i < 10000 ∧ c j < 10000 then |tg (c i) (c j)| else 0) ≤ cc 0
    --> ⊢ ot (c i) / 20 + ot (c j) / 20 + (ff (c i) * ff (c j) + gg (c i) * gg (c j) + hh (c i) * hh (c j) * dot (n i) (n j)) - G (‖x i - H‖ ^ 2) ^ 2 * (1 / ‖x i - x j‖) / 2 - G (‖x j - H‖ ^ 2) ^ 2 * (1 / ‖x i - x j‖) / 2 ≤ cc 0 + 0
    linear_combination b+a (norm_pos_iff.2 (sub_ne_zero.2 (d i j e)))
  have a:=Finset.sum_le_sum (s:=.univ) fun i _=>Finset.sum_le_sum (s:=.univ) fun j _=>k i j
  --> a : ∑ i, ∑ i_1, (ot (c i) / 20 + ot (c i_1) / 20 + A i i_1 - W i i_1 / 2 - W i_1 i / 2) ≤ ∑ i, ∑ i_1, (cc 0 + if i = i_1 then 1.1 * ot (c i) - oo (c i) - cc 0 else 0)
  have b (i):ur ‖x i-H‖-GG (x i)^2*U i x≤ oo (c i)+2*(hh (c i)*dot (n i) E)-∑ j,W i j:=by
    have:=c4 i;rw [ne,sub_add_cancel] at this
    --> this : ur ‖x i - H‖ + G (‖x i - H‖ ^ 2) ^ 2 * vn (x i) ≤ oo (c i) + 2 * (hh (c i) * dot (n i) E)
    simp only [W,←Finset.mul_sum,U,GG];/-> ⊢ ur ‖x i - H‖ - G (‖x i - H‖ ^ 2) ^ 2 * (∑ j, 1 / ‖x i - x j‖ - vn (x i)) ≤ … - G (‖x i - H‖ ^ 2) ^ 2 * ∑ j, 1 / ‖x i - x j‖ -/ linarith
  refine (Finset.sum_le_sum fun i _=>b i).trans ?_
  --> ⊢ ∑ i, (oo (c i) + 2 * (hh (c i) * dot (n i) E) - ∑ j, W i j) ≤ 48.523
  let P (k):=∑ i,hh (c i)*n i k
  have u:∑ i,∑ j,A i j=(∑ i,ff (c i))^2+(∑ i,gg (c i))^2+P 0^2+P 1^2+P 2^2:=by
    simp only [P,sq,Finset.sum_mul_sum,←Finset.sum_add_distrib,A,dot]
    --> ⊢ ∑ i, ∑ j, (ff (c i) * ff (c j) + gg (c i) * gg (c j) + hh (c i) * hh (c j) * ((n i).ofLp 0 * (n j).ofLp 0 + (n i).ofLp 1 * (n j).ofLp 1 + (n i).ofLp 2 * (n j).ofLp 2)) = ∑ x, ∑ x_1, (ff (c x) * ff (c x_1) + gg (c x) * gg (c x_1) + hh (c x) * (n x).ofLp 0 * (hh (c x_1) * (n x_1).ofLp 0) + hh (c x) * (n x).ofLp 1 * (hh (c x_1) * (n x_1).ofLp 1) + hh (c x) * (n x).ofLp 2 * (hh (c x_1) * (n x_1).ofLp 2))
    exact Fintype.sum_congr _ _ fun i=>Fintype.sum_congr _ _ fun j=>by ring
  have v:∑ i,hh (c i)*dot (n i) E=P 0*ee 0+P 1*ee 1+P 2*ee 2:=by
    simp only [P,Finset.sum_mul,←Finset.sum_add_distrib]
    --> ⊢ ∑ x, hh (c x) * dot (n x) E = ∑ x, (hh (c x) * (n x).ofLp 0 * ee 0 + hh (c x) * (n x).ofLp 1 * ee 1 + hh (c x) * (n x).ofLp 2 * ee 2)
    exact Fintype.sum_congr _ _ fun i=>by simp [dot,E];/-> i : Fin 11  ⊢ hh (c i) * ((n i).ofLp 0 * ee 0 + (n i).ofLp 1 * ee 1 + (n i).ofLp 2 * ee 2) = hh (c i) * (n i).ofLp 0 * ee 0 + hh (c i) * (n i).ofLp 1 * ee 1 + hh (c i) * (n i).ofLp 2 * ee 2 -/ ring
  simp only [Finset.sum_add_distrib,Finset.sum_sub_distrib,←Finset.sum_div,←Finset.mul_sum,Finset.sum_ite_eq,Finset.mem_univ,if_true,Finset.sum_const,Finset.card_univ,Fintype.card_fin,nsmul_eq_mul,Nat.cast_ofNat,u,v,cc,Finset.sum_range_succ,Finset.sum_range_zero] at a ⊢
  --> ⊢ ∑ x, oo (c x) + 2 * (P 0 * ee 0 + P 1 * ee 1 + P 2 * ee 2) - ∑ x, ∑ j, W x j ≤ 48.523
  have w:∑ i,∑ j,W j i=∑ i,∑ j,W i j:=Finset.sum_comm
  linarith [sq_nonneg (∑ i,ff (c i)),sq_nonneg (∑ i,gg (c i)),sq_nonneg (P 0-ee 0),sq_nonneg (P 1-ee 1),sq_nonneg (P 2-ee 2)]
lemma aed (i j:Fin 11) : ∀ᵐ x:X,i≠j→ x i≠x j := by
  by_cases h:i=j
  --> h : i = j
  · simp [h]
  --> h : ¬i = j
  have:=Measure.addHaar_submodule (volume:Measure X) (LinearMap.ker ((LinearMap.proj i:X→ₗ[ℝ]Space)-LinearMap.proj j)) (fun e=>by
    --> e : (LinearMap.proj i - LinearMap.proj j).ker = ⊤  ⊢ False
    have:=Submodule.eq_top_iff'.1 e (ev j 0)
    --> this : ev j 0 ∈ (LinearMap.proj i - LinearMap.proj j).ker
    simp [ev,h] at this)
  --> this : volume ↑(LinearMap.proj i - LinearMap.proj j).ker = 0
  filter_upwards [measure_eq_zero_iff_ae_notMem.1 this] with x m _
  --> x : X;  m : x ∉ ↑(LinearMap.proj i - LinearMap.proj j).ker;  a✝ : i ≠ j
  simpa [sub_eq_zero] using m
lemma fin (F:Facts) : ∃ t>0,∀ f,M.IsState f→ t*(mean (fun x=>∑ i,1/‖x i-H‖^2) f-48.523)≤ Q f := by
  obtain ⟨C,hC⟩:=(isCompact_Icc (a:=(0:ℝ)) (b:=5.5225)).bddAbove_image (Gs.continuous.pow 2).continuousOn
  --> C : ℝ;  hC : C ∈ upperBounds ((G ^ 2) '' Set.Icc 0 5.5225)
  have s:ContDiff ℝ (⊤:ℕ∞) GG:=Gs.comp ((contDiff_id.sub contDiff_const).norm_sq ℝ)
  have tp:0<1e-7/(|C|+1):=by positivity
  refine ⟨_,tp,fun f S=>?_⟩
  --> f : (Fin 11 → Space) → ℝ;  S : M.IsState f
  --> ⊢ 1e-7 / (|C| + 1) * (mean (fun x => ∑ i, 1 / ‖x i - H‖ ^ 2) f - 48.523) ≤ Q f
  have h:T f:=⟨S.1,S.2.1⟩
  refine le_trans (mul_le_mul_of_nonneg_left ?_ tp.le) (ims GG s _ tp (fun y=>?_) h S.2.2.1)
  swap
  --> y : Space  ⊢ 1e-7 / (|C| + 1) * GG y ^ 2 ≤ 1e-7
  · rcases le_total 5.5225 (‖y-H‖^2) with l|l
    --> l : 5.5225 ≤ ‖y - H‖ ^ 2
    · rw [GG,(Gz l).1];/-> ⊢ 1e-7 / (|C| + 1) * 0 ^ 2 ≤ 1e-7 -/ norm_num
    --> l : ‖y - H‖ ^ 2 ≤ 5.5225
    · have:GG y^2≤ C:=hC ⟨_,⟨sq_nonneg _,l⟩,rfl⟩
      field_simp;/-> ⊢ GG y ^ 2 ≤ |C| + 1 -/ linarith [le_abs_self C]
  --> ⊢ … - 48.523 ≤ ∑ i, ((Q fun x => GG (x i) * f x) - 0.5000025 * ∫ (x : X), K i (fun x => GG (x i)) x * f x ^ 2)
  have sg (i):Sm fun x=>GG (x i):=by unfold Sm;/-> ⊢ ContDiff ℝ ↑⊤ fun x => GG (x i) -/ fun_prop
  have t (i):=h.mul (sg i)
  --> t : ∀ (i : Fin 11), T fun x => GG (x i) * f x
  have k (i x):K i (fun x=>GG (x i)) x=4*‖x i-H‖^2*G' (‖x i-H‖^2)^2:=by
    have this (k):D (fun x=>GG (x i)) (ev i k) x=G' (‖x i-H‖^2)*(2*(x i-H) k):=dl (sg i) (by
      --> k : Fin 3
      --> ⊢ HasDerivAt (fun t => GG ((x + t • ev i k) i)) (G' (‖x i - H‖ ^ 2) * (2 * (x i - H).ofLp k)) 0
      have:=(co i H).2 x k
      --> this : ∀ (t : ℝ), (fun x => x i - H) (x + t • ev i k) = (fun x => x i - H) x + t • EuclideanSpace.single k 1
      simp only at this
      --> this : ∀ (t : ℝ), (x + t • ev i k) i - H = x i - H + t • EuclideanSpace.single k 1
      simp only [GG,this];/-> ⊢ HasDerivAt (fun t => G (‖x i - H + t • EuclideanSpace.single k 1‖ ^ 2)) … 0 -/ exact ds _ k (Gd _))
    simp only [K,this,Fin.sum_univ_three];generalize G' _=u;rw [ns];/-> u : ℝ  ⊢ (u * (2 * (x i - H).ofLp 0)) ^ 2 + (u * (2 * (x i - H).ofLp 1)) ^ 2 + (u * (2 * (x i - H).ofLp 2)) ^ 2 = 4 * ((x i - H).ofLp 0 ^ 2 + (x i - H).ofLp 1 ^ 2 + (x i - H).ofLp 2 ^ 2) * u ^ 2 -/ ring
  have a (i):=hi (h0 h (co i H)).1
  --> a : ∀ (i : Fin 11), HI (fun x => 1 / ‖x i - H‖ ^ 2 * f x ^ 2) (∫ (x : X), 1 / ‖x i - H‖ ^ 2 * f x ^ 2)
  have b:=(his .univ fun i=>((((a i).sub ((hi (h0 (t i) (co i H)).1).mul (1/8))).sub ((hi ((t i).i2 (g:=fun x=>PP (es cb lb) (ed cb lb) (‖x i-H‖^2)) (by unfold PP ed es;fun_prop))).mul (1/2))).sub (hi ((gU i).i (t i)))).add ((hi (h.i2 (g:=K i fun x=>GG (x i)) (continuous_finset_sum _ fun k _=>(dc (sg i) _).pow 2))).mul 0.5000025)).ae ((hi h.i0).mul 48.523) (by
    --> ⊢ ∀ᵐ (x : X), ∑ i, (1 / ‖x i - H‖ ^ 2 * f x ^ 2 - 1 / 8 * (1 / ‖x i - H‖ ^ 2 * (GG (x i) * f x) ^ 2) - 1 / 2 * (PP (es cb lb) (ed cb lb) (‖x i - H‖ ^ 2) * (GG (x i) * f x) ^ 2) - U i x * (GG (x i) * f x) ^ 2 + 0.5000025 * (K i (fun x => GG (x i)) x * f x ^ 2)) ≤ 48.523 * f x ^ 2
    have z (i):∀ᵐ x:X,x i≠H:=Measure.ae_eval_ne (fun _:Fin 11=>(volume:Measure Space)) i H
    filter_upwards [ae_all_iff.2 z,ae_all_iff.2 fun i=>ae_all_iff.2 (aed i)] with x u v
    --> x : X;  u : ∀ (i : Fin 11), x i ≠ H;  v : ∀ (i i_1 : Fin 11), i ≠ i_1 → x i ≠ x i_1
    refine le_trans ?_ (mul_le_mul_of_nonneg_right (point F x u v) (sq_nonneg _))
    --> ⊢ … ≤ (∑ i, (ur ‖x i - H‖ - GG (x i) ^ 2 * U i x)) * f x ^ 2
    rw [Finset.sum_mul];refine Finset.sum_le_sum fun i _=>le_of_eq ?_
    --> i : Fin 11;  x✝ : i ∈ Finset.univ  ⊢ … + … = … * f x ^ 2
    rw [k,ur,GG];ring)
  --> b : ∑ i, (((((∫ (x : X), 1 / ‖x i - H‖ ^ 2 * f x ^ 2) - 1 / 8 * ∫ (x : X), 1 / ‖x i - H‖ ^ 2 * (GG (x i) * f x) ^ 2) - 1 / 2 * ∫ (x : X), PP (es cb lb) (ed cb lb) (‖x i - H‖ ^ 2) * (GG (x i) * f x) ^ 2) - ∫ (x : X), U i x * (GG (x i) * f x) ^ 2) + 0.5000025 * ∫ (x : X), K i (fun x => GG (x i)) x * f x ^ 2) ≤ 48.523 * ∫ (x : X), f x ^ 2
  rw [S.2.2.2,mul_one] at b
  --> b : … ≤ 48.523
  simp only [mean,Finset.sum_mul]
  --> ⊢ (∫ (x : Fin 11 → Space), ∑ i, 1 / ‖x i - H‖ ^ 2 * f x ^ 2) - 48.523 ≤ …
  rw [(his _ a).2,sub_le_comm,←Finset.sum_sub_distrib]
  --> ⊢ ∑ x, ((∫ (x_1 : X), 1 / ‖x_1 x - H‖ ^ 2 * f x_1 ^ 2) - ((Q fun x_1 => GG (x_1 x) * f x_1) - 0.5000025 * ∫ (x_1 : X), K x (fun x_2 => GG (x_2 x)) x_1 * f x_1 ^ 2)) ≤ 48.523
  refine le_trans (Finset.sum_le_sum fun i _=>?_) b
  --> i : Fin 11;  x✝ : i ∈ Finset.univ  ⊢ (long)
  have u:=ion (t i) (i:=i) fun a b u v n e x=>by simp [S.2.2.1 a b n e x,Equiv.swap_apply_of_ne_of_ne u.symm v.symm]
  --> u : (1 / 2 * ∫ (x : X), K i (fun x => GG (x i) * f x) x) + ∫ (x : X), U i x * (GG (x i) * f x) ^ 2 ≤ Q fun x => GG (x i) * f x
  --> ⊢ (long)
  have v:=(hardy (t i) (co i H) (es cb lb) (ed cb lb) (ess _ _) (ess _ _).continuous (esd _ _) fun s=>Finset.sum_nonneg fun i m=>mul_nonneg (F.1 i (Finset.mem_range.1 m)) (by positivity)).2
  --> v : ∫ (x : X), 1 / ‖x i - H‖ ^ 2 * (GG (x i) * f x) ^ 2 ≤ 4 * ((∫ (x : X), K i (fun x => GG (x i) * f x) x) - ∫ (x : X), PP (es cb lb) (ed cb lb) (‖x i - H‖ ^ 2) * (GG (x i) * f x) ^ 2)
  --> ⊢ (long)
  linarith
theorem main : Facts → Claim (0) ∧ ¬Claim (48.52302) := by
  intro F
  --> F : Facts
  constructor
  --> ⊢ Claim 0
  · exact Real.sSup_nonneg' ⟨0,⟨1,one_pos,fun f _ _=>integral_nonneg fun x=>by positivity⟩,le_rfl⟩
  --> ⊢ ¬Claim 48.52302
  obtain ⟨t,tp,h⟩:=fin F
  --> t : ℝ;  tp : t > 0
  --> h : ∀ (f : (Fin 11 → Space) → ℝ), M.IsState f → t * (mean (fun x => ∑ i, 1 / ‖x i - H‖ ^ 2) f - 48.523) ≤ Q f
  have:quantity≤48.52301:=by
    by_cases n:∃ f,M.IsState f
    --> n : ∃ f, M.IsState f
    · refine Real.sSup_le ?_ (by norm_num)
      --> ⊢ ∀ x ∈ {a | ∃ ε > 0, ∀ (ψ : (Fin 11 → Space) → ℝ), (molecule 11 6 nuclei).IsState ψ → (molecule 11 6 nuclei).energy ψ ≤ (molecule 11 6 nuclei).groundEnergy + ε → a ≤ mean (fun x => ∑ i, 1 / ‖x i - !₂[-0.541, 87e-3, 1.955]‖ ^ 2) ψ}, x ≤ 48.52301
      rintro a ⟨e,ep,k⟩
      --> a e : ℝ;  ep : e > 0
      --> k : ∀ (ψ : (Fin 11 → Space) → ℝ), (molecule 11 6 nuclei).IsState ψ → (molecule 11 6 nuclei).energy ψ ≤ (molecule 11 6 nuclei).groundEnergy + e → a ≤ mean (fun x => ∑ i, 1 / ‖x i - !₂[-0.541, 87e-3, 1.955]‖ ^ 2) ψ
      --> ⊢ a ≤ 48.52301
      obtain ⟨_,⟨f,s,rfl⟩,l⟩:=Real.lt_sInf_add_pos (Set.Nonempty.image M.energy (s:={f|M.IsState f}) n) (show 0< min e (t/100000) by positivity)
      --> f : (Fin 11 → Space) → ℝ;  s : f ∈ {f | M.IsState f}
      --> l : M.energy f < sInf (M.energy '' {f | M.IsState f}) + min e (t / 100000)
      change _< M.groundEnergy+_ at l
      --> l : M.energy f < M.groundEnergy + min e (t / 100000)
      have u:a≤ mean (fun x=>∑ i,1/‖x i-H‖^2) f:=k f s (by linarith [min_le_left e (t/100000)])
      have v:=h f s
      --> v : t * (mean (fun x => ∑ i, 1 / ‖x i - H‖ ^ 2) f - 48.523) ≤ Q f
      rw [Q,s.2.2.2] at v
      --> v : t * (mean (fun x => ∑ i, 1 / ‖x i - H‖ ^ 2) f - 48.523) ≤ M.energy f - M.groundEnergy * 1
      nlinarith [min_le_right e (t/100000)]
    --> n : ¬∃ f, M.IsState f
    · refine (Real.sSup_of_not_bddAbove ?_).trans_le (by norm_num)
      --> ⊢ ¬BddAbove {a | ∃ ε > 0, ∀ (ψ : (Fin 11 → Space) → ℝ), (molecule 11 6 nuclei).IsState ψ → (molecule 11 6 nuclei).energy ψ ≤ (molecule 11 6 nuclei).groundEnergy + ε → a ≤ mean (fun x => ∑ i, 1 / ‖x i - !₂[-0.541, 87e-3, 1.955]‖ ^ 2) ψ}
      rintro ⟨b,k⟩
      --> b : ℝ
      --> k : b ∈ upperBounds {a | ∃ ε > 0, ∀ (ψ : (Fin 11 → Space) → ℝ), (molecule 11 6 nuclei).IsState ψ → (molecule 11 6 nuclei).energy ψ ≤ (molecule 11 6 nuclei).groundEnergy + ε → a ≤ mean (fun x => ∑ i, 1 / ‖x i - !₂[-0.541, 87e-3, 1.955]‖ ^ 2) ψ}
      --> ⊢ False
      have:b+1≤ b:=k ⟨1,one_pos,fun f s=>(n ⟨f,s⟩).elim⟩
      linarith
  unfold Claim;/-> ⊢ ¬48.52302 ≤ quantity -/ linarith
end
```
